# Correlation energy of Li₃BH: bounds proved in Lean

## Problem

I want rigorous lower and upper bounds on the size of the correlation energy of the cluster Li₃BH, in hartree: its Hartree-Fock energy minus its exact lowest energy at the same spin projection. The Hartree-Fock energy is the global infimum over 8 spin-up and 7 spin-down real orbitals, orthonormal within each spin, with no spatial symmetry imposed. The Hamiltonian is the nonrelativistic Coulomb one, with fixed point nuclei. The Lean file below gives their positions in bohr.

## Result

The exact value is between 0 and 2.7668.

## The claim in Lean 4

```lean
import Mathlib

open MeasureTheory

abbrev Space := EuclideanSpace ℝ (Fin 3)

/-- `N` quantum particles: their masses, their potential energy, and a condition on their wave function. -/
structure Particles (N : ℕ) where
  mass : Fin N → ℝ
  potential : (Fin N → Space) → ℝ
  Allowed : ((Fin N → Space) → ℝ) → Prop

def Particles.IsState {N : ℕ} (S : Particles N) (ψ : (Fin N → Space) → ℝ) : Prop :=
  ContDiff ℝ (⊤ : ℕ∞) ψ ∧ HasCompactSupport ψ ∧ S.Allowed ψ ∧ ∫ x, ψ x ^ 2 = 1

noncomputable def kinetic {N : ℕ} (mass : Fin N → ℝ) (ψ : (Fin N → Space) → ℝ)
    (x : Fin N → Space) : ℝ :=
  ∑ i, ∑ k, fderiv ℝ ψ x (Pi.single i (EuclideanSpace.single k 1)) ^ 2 / (2 * mass i)

noncomputable def Particles.energy {N : ℕ} (S : Particles N) (ψ : (Fin N → Space) → ℝ) : ℝ :=
  ∫ x, (kinetic S.mass ψ x + S.potential x * ψ x ^ 2)

noncomputable def Particles.groundEnergy {N : ℕ} (S : Particles N) : ℝ :=
  sInf (S.energy '' {ψ | S.IsState ψ})

/-- The Pauli principle for electrons, of which the first `up` have spin up and the rest spin down. -/
def Pauli {N : ℕ} (up : ℕ) (ψ : (Fin N → Space) → ℝ) : Prop :=
  ∀ i j : Fin N, i ≠ j → (i.val < up ↔ j.val < up) → ∀ x, ψ (x ∘ Equiv.swap i j) = -ψ x

/-- The Coulomb energy of electrons at `x`, among nuclei given as (charge, position). -/
noncomputable def coulomb {N : ℕ} (nuclei : List (ℝ × Space)) (x : Fin N → Space) : ℝ :=
  ∑ i, ((∑ j ∈ Finset.Iio i, 1 / ‖x i - x j‖) - (nuclei.map fun n => n.1 / ‖x i - n.2‖).sum)

/-- The Coulomb repulsion of the nuclei, with each pair counted once. -/
noncomputable def nuclearRepulsion : List (ℝ × Space) → ℝ
  | [] => 0
  | n :: rest => (rest.map fun m => n.1 * m.1 / ‖n.2 - m.2‖).sum + nuclearRepulsion rest

/-- `N` electrons, `up` of them with spin up, among fixed nuclei. -/
noncomputable def molecule (N up : ℕ) (nuclei : List (ℝ × Space)) : Particles N where
  mass _ := 1
  potential x := coulomb nuclei x + nuclearRepulsion nuclei
  Allowed := Pauli up

/-- The same particles, with a further condition on their wave function. -/
def Particles.restrict {N : ℕ} (S : Particles N) (P : ((Fin N → Space) → ℝ) → Prop) : Particles N :=
  { S with Allowed := fun ψ => S.Allowed ψ ∧ P ψ }

/-- The same particles, with `V` added to their potential energy. -/
def Particles.perturb {N : ℕ} (S : Particles N) (V : (Fin N → Space) → ℝ) : Particles N :=
  { S with potential := fun x => S.potential x + V x }

/-- The energy levels, by the min-max principle. They are counted from 0, with multiplicity. -/
noncomputable def Particles.level {N : ℕ} (S : Particles N) (k : ℕ) : ℝ :=
  sInf {E | ∃ ψ : Fin (k + 1) → (Fin N → Space) → ℝ, ∀ c : Fin (k + 1) → ℝ, ∑ a, c a ^ 2 = 1 →
    S.IsState (∑ a, c a • ψ a) ∧ S.energy (∑ a, c a • ψ a) ≤ E}

noncomputable def mean {N : ℕ} (f ψ : (Fin N → Space) → ℝ) : ℝ :=
  ∫ x, f x * ψ x ^ 2

/-- The value of `A` in the ground state, or its least value if there are several: the lower limit of
`A ψ` as the energy of `ψ` tends to the lowest. -/
noncomputable def Particles.groundValue {N : ℕ} (S : Particles N) (A : ((Fin N → Space) → ℝ) → ℝ) : ℝ :=
  sSup {a | ∃ ε > 0, ∀ ψ, S.IsState ψ → S.energy ψ ≤ S.groundEnergy + ε → a ≤ A ψ}

noncomputable def gradientEnergy (φ : Space → ℝ) : ℝ :=
  ∫ r, ∑ k, fderiv ℝ φ r (EuclideanSpace.single k 1) ^ 2 / 2

noncomputable def selfRepulsion (ρ : Space → ℝ) : ℝ :=
  (∫ r, ∫ r', ρ r * ρ r' / ‖r - r'‖) / 2

/-- The classical Coulomb energy of the nuclei and of electrons with the density `ρ`. -/
noncomputable def electrostatic (nuclei : List (ℝ × Space)) (ρ : Space → ℝ) : ℝ :=
  nuclearRepulsion nuclei + selfRepulsion ρ - ∫ r, (nuclei.map fun n => n.1 / ‖r - n.2‖).sum * ρ r

def AreOrbitals {n : ℕ} (φ : Fin n → Space → ℝ) : Prop :=
  (∀ i, ContDiff ℝ (⊤ : ℕ∞) (φ i) ∧ HasCompactSupport (φ i)) ∧
    ∀ i j, ∫ r, φ i r * φ j r = if i = j then 1 else 0

/-- The kinetic and exchange energy of the electrons of one spin. -/
noncomputable def oneSpin {n : ℕ} (φ : Fin n → Space → ℝ) : ℝ :=
  (∑ i, gradientEnergy (φ i)) - ∑ i, ∑ j, selfRepulsion (φ i * φ j)

/-- The energy of the Slater determinant with the spin-up orbitals `α` and the spin-down orbitals `β`. -/
noncomputable def hartreeFock {n m : ℕ} (nuclei : List (ℝ × Space)) (α : Fin n → Space → ℝ)
    (β : Fin m → Space → ℝ) : ℝ :=
  oneSpin α + oneSpin β + electrostatic nuclei fun r => (∑ i, α i r ^ 2) + ∑ i, β i r ^ 2

noncomputable def nuclei : List (ℝ × Space) :=
  [(5, !₂[-0.923, 0.155, 0.033]), (3, !₂[0.632, 1.594, 3.451]), (3, !₂[1.035, -3.078, -0.183]),
   (3, !₂[0.592, 1.84, -3.312]), (1, !₂[-2.162, -1.844, -0.03])]

noncomputable def quantity : ℝ :=
  sInf {E | ∃ (α : Fin 8 → Space → ℝ) (β : Fin 7 → Space → ℝ),
    AreOrbitals α ∧ AreOrbitals β ∧ E = hartreeFock nuclei α β} -
    (molecule 15 8 nuclei).groundEnergy

def Claim (bound : ℝ) : Prop :=
  bound ≤ quantity
```

## Numerical facts

These assertions were checked in ball arithmetic. The proof assumes them, as the proposition `Facts` about exact real numbers, with their definitions in the namespace `Numerics`. A body of `...` stands for an array in the certificate.

```python
# Left out here: 92 repetitive lines, which define qm_gauss_derivative, qm_gauss_coefficient, qm_boys_down, qm_hermite_coulomb, qm_expansion, qm_product, qm_overlap, qm_slopes, qm_triple, qm_cell, qm_below_gaussian, qm_below_shell and more.

def nX0(a: Nat, k: Nat) -> Real:
    return (-0.923 if k == 0 else 0.155 if k == 1 else 0.033) if a == 0 else (0.632 if k == 0 else 1.594 if k == 1 else 3.451) if a == 1 else (1.035 if k == 0 else -3.078 if k == 1 else -0.183) if a == 2 else (0.592 if k == 0 else 1.84 if k == 1 else -3.312) if a == 3 else (-2.162 if k == 0 else -1.844 if k == 1 else -0.03)
@table(5,3)
def nX(a: Nat, k: Nat) -> Real:
    return nX0(a,k)
@table(5,5)
def nD(a: Nat, b: Nat) -> Real:
    return sum((nX(a,k)-nX(b,k))**2 for k in range(3))
def fo(H: Nat, i: Nat, j: Nat) -> Nat:
    return (i-H)*(2*H+1)+j if H <= i else (H-1-i)*(2*H+1)+(2*H-j)
def fi(H: Nat, i: Nat, j: Nat) -> Nat:
    return fo(H,i,j) if j <= i else fo(H,j,i)
def fa(H: Nat, z: Nat) -> Nat:
    return z//(2*H+1)+H if z%(2*H+1) <= z//(2*H+1)+H else H-1-z//(2*H+1)
def fb(H: Nat, z: Nat) -> Nat:
    return z%(2*H+1) if z%(2*H+1) <= z//(2*H+1)+H else 2*H-z%(2*H+1)
def ra0(p: Nat) -> Real: ...
def rA(p: Nat) -> Nat: ...
def br(i: Nat) -> Nat: ...
def bl(i: Nat, k: Nat) -> Nat: ...
def nRa() -> Nat: ...
def nBi() -> Nat: ...
def nFs() -> Nat: ...
nR = nRa()
nB = nBi()
nF = nFs()
@table(nR)
def ra(p: Nat) -> Real:
    return max(ra0(p),0.001)
def exr(n: Nat, h: Real, u: Real) -> Real:
    return 1 if n == 0 else u if n == 1 else u*exr(n-1,h,u)+(n-1)*h*exr(n-2,h,u)
def exs(n: Nat, h: Real, u: Real, s: Real) -> Real:
    return s+h if n == 2 else u*(s+3*h) if n == 3 else s*s+3*h*(s+s+h) if n == 4 else u*(s*s+h*(10*s+15*h)) if n == 5 else s*s*s+15*h*(s*s+h*(3*s+h)) if n == 6 else exr(n,h,u)
def exq(n: Nat, h: Real, u: Real) -> Real:
    return 1 if n == 0 else u if n == 1 else exs(n,h,u,u*u)
@table(5,5,3,7,7)
def bc(A: Nat, B: Nat, k: Nat, l: Nat, n: Nat) -> Real:
    return choose(l,n)*(nX(B,k)-nX(A,k))**(l-n)
@table(nR,nR,3,7,7)
def ov1(p: Nat, q: Nat, k: Nat, l: Nat, m: Nat) -> Real:
    s = ra(q)+ra(p)
    d = nX(rA(p),k)-nX(rA(q),k)
    return exp(-(ra(q)*ra(p)*d**2)/s)*sqrt(pi/s)*sum(bc(rA(p),rA(q),k,l,n)*exq(m+n,1/(2*s),ra(p)*d/s) for n in range(l+1))
@table(nF,nB)
def bS(i: Nat, j: Nat) -> Real:
    return prod(ov1(br(i),br(j),k,bl(i,k),bl(j,k)) for k in range(3))
def wK(p: Nat, q: Nat, c: Real, a: Real, x: Real, y: Real) -> Real:
    s = a+ra(q)+ra(p)
    return c*exp(-(a*ra(q)*y+a*ra(p)*x+ra(q)*ra(p)*nD(rA(q),rA(p)))/s)*sqrt(pi/s)**3
@table(nR,nR,3)
def wU(p: Nat, q: Nat, k: Nat) -> Real:
    return 2*ra(p)*(nX(rA(p),k)-nX(rA(q),k))
def wE(n: Nat, h: Real, x: Real, y: Real, z: Real) -> Real:
    return z if n == 0 else exq(n,h,(x+y)*h)*z

def mo1(l: Nat, a: Real, r: Real) -> Real:
    return r**(2*l+1) * boys(l, a*r**2)
def mo2(l: Nat, a: Real) -> Real:
    return sqrt(pi) * prod(real(i) + 1/2 for i in range(l)) / (2 * a**l * sqrt(a))

def bgs(c: Real, a: Real, n: Nat, r: Real, t: Real, k: Nat) -> Real:
    return (c if k == 0 else 0) if a == 0 or c == 0 else qm_below_gaussian(c,a,n,r,t,k)

def vuc(w: Nat) -> Real: ...
def vua0(w: Nat) -> Real: ...
def vuA(w: Nat) -> Nat: ...
@table(62)
def vua(w: Nat) -> Real:
    return abs(vua0(w))
def vuC(w: Nat, k: Nat) -> Real:
    return nX(vuA(w),k)
def vuB(A: Nat, s: Real, r: Real, t: Real, k: Nat) -> Real:
    return sum(bgs(s*(dl(vuA(w),A)*vuc(w)),vua(w),4,r,t,k) for w in range(62))
def vlc(w: Nat) -> Real: ...
def vla0(w: Nat) -> Real: ...
def vlA(w: Nat) -> Nat: ...
@table(230)
def vla(w: Nat) -> Real:
    return abs(vla0(w))
def vlC(w: Nat, k: Nat) -> Real:
    return nX(vlA(w),k)
def vlB(A: Nat, s: Real, r: Real, t: Real, k: Nat) -> Real:
    return sum(bgs(s*(dl(vlA(w),A)*vlc(w)),vla(w),4,r,t,k) for w in range(230))
def ks0(j: Nat) -> Real: ...
def kw0(j: Nat) -> Real: ...
def cs0(j: Nat) -> Real: ...
def cq(A: Nat, j: Nat) -> Real: ...
def rc(w: Nat) -> Real: ...
def re0(w: Nat) -> Real: ...
def eA(A: Nat) -> Real: ...
def gA(A: Nat) -> Real: ...
def thA(A: Nat) -> Real: ...
@table(10)
def rex(w: Nat) -> Real:
    return abs(re0(w))
def ks(j: Nat) -> Real:
    return max(ks0(j),0.001)
def kex(j: Nat, s: Real) -> Real:
    return 1/(2*ks(j)+s)
def kco(j: Nat, s: Real) -> Real:
    return abs(kw0(j))/sqrt(2*ks(j)+s)**3
def kK(s: Real, d: Real) -> Real:
    return sum(kco(j,s)*exp(-kex(j,s)*d) for j in range(10))
def cellA(A: Nat, r: Real, t: Real, k: Nat) -> Real:
    return qm_below_poles(0.000001,-nZ(A),4,r,t,k)+sum(bgs(cq(A,c)*kco(j,abs(cs0(c))),kex(j,abs(cs0(c))),4,r,t,k) for c in range(3) for j in range(10))+vlB(A,-0.99996,r,t,k)
def cellB(A: Nat, x: Real, y: Real, r: Real, t: Real, k: Nat) -> Real:
    return vlB(A,x,r,t,k)+vuB(A,y,r,t,k)
def cellW(r: Real, t: Real, k: Nat) -> Real:
    return qm_below_poles(0,1,2,r,t,k)+sum(bgs(-1*kco(j,0),kex(j,0),2,r,t,k) for j in range(10))
def cellR(r: Real, t: Real, k: Nat) -> Real:
    return sum(bgs(1*rc(j),rex(j),2,r,t,k) for j in range(10))
def lowA(A: Nat, r: Real, t: Real) -> Real:
    return cellA(A,r,t,0)+sum(min(0,cellA(A,r,t,k+1)) for k in range(4))
def lowB(A: Nat, x: Real, y: Real, r: Real, t: Real) -> Real:
    return cellB(A,x,y,r,t,0)+sum(min(0,cellB(A,x,y,r,t,k+1)) for k in range(4))
def lowW(r: Real, t: Real) -> Real:
    return cellW(r,t,0)+sum(min(0,cellW(r,t,k+1)) for k in range(2))
def lowR(r: Real, t: Real) -> Real:
    return cellR(r,t,0)+sum(min(0,cellR(r,t,k+1)) for k in range(2))
def grd(n: Nat, a: Real, h: Real, i: Nat) -> Real:
    return 0 if i == 0 or i == n else a*exp(h*i)
def gr1(i: Nat) -> Real:
    return grd(19200,0.00000001,0.0015,i)
def gr2(i: Nat) -> Real:
    return grd(200000,0.002,0.00007,i)
assert all(eA(A) <= lowA(A,gr1(i),gr1(i+1)) and 0 <= lowB(A,-1,1,gr1(i),gr1(i+1)) for i in range(19200) for A in range(5))
assert all(0 < lowR(gr2(i),gr2(i+1)) and 1 <= (lowW(gr2(i),gr2(i+1))+0.001)*lowR(gr2(i),gr2(i+1)) for i in range(200000))
def ons() -> Real:
    return 15*kK(0,0)/2+sum(cq(A,c)*kK(abs(cs0(c))+abs(cs0(d)),nD(A,B))*cq(B,d) for A in range(5) for c in range(3) for B in range(5) for d in range(3))/2
def dg0(i: Nat) -> Real: ...
def dm(A: Nat, l: Nat) -> Nat: ...
def dr(A: Nat, l: Nat, j: Nat) -> Nat: ...
def dI(A: Nat, l: Nat, j: Nat, k: Nat) -> Real: ...
def dt(A: Nat, l: Nat) -> Real: ...
def dF(A: Nat, j: Nat, x: Nat, y: Nat, z: Nat) -> Nat: ...
@table(521)
def dg(i: Nat) -> Real:
    return sum(abs(dg0(j)) for j in range(i))
@table(5,520)
def dv(A: Nat, i: Nat) -> Real:
    return max(gA(A)-lowB(A,9,-8,dg(i),dg(i+1)),0.0000001)
@table(5,6,520)
def dw(A: Nat, l: Nat, i: Nat) -> Real:
    return 0.000000000001 if i == 0 else 1.000001*(dg(i+1)-dg(i))*dv(A,i)/(dg(i)**l)**2
@table(5,6,520,10)
def dM(A: Nat, l: Nat, i: Nat, k: Nat) -> Real:
    return mo1(l,ra(dr(A,l,k)),dg(i))
@table(5,6,520,10)
def db(A: Nat, l: Nat, i: Nat, k: Nat) -> Real:
    return sum(dI(A,l,k,j)*dM(A,l,i,j) for j in range(dm(A,l)))
@table(5,6,520,10)
def dN(A: Nat, l: Nat, j: Nat, k: Nat) -> Real:
    return dM(A,l,j,k)-sum(db(A,l,j,o)*mo2(l,ra(dr(A,l,k))+ra(dr(A,l,o))) for o in range(dm(A,l)))
assert all(0 < dt(A,l) and 0 <= thA(A)/2-1.06*dt(A,l) and all(0 <= dw(A,l,i) and (i == 0 or (dg(i+1)-dg(i))*dv(A,i) <= dw(A,l,i)*(dg(i)**l)**2) and 21*dv(A,i)*(dg(i+1)-dg(i))**2 <= thA(A)/2-1.06*dt(A,l) for i in range(520)) and psd(520,lambda i,j: (dt(A,l)/dw(A,l,i) if i == j else 0)-(min(dg(i),dg(j))**(2*l+1)/(2*real(l)+1)-sum(db(A,l,j,k)*dM(A,l,i,k)+db(A,l,i,k)*dN(A,l,j,k) for k in range(dm(A,l))))) for A in range(5) for l in range(6))
assert all(dm(A,5) == 0 and gA(A) <= lowB(A,9,-8,dg(520),0) for A in range(5))
assert all(dF(A,j,x,y,z) < nF and br(dF(A,j,x,y,z)) == dr(A,x+y+z,j) and rA(dr(A,x+y+z,j)) == A and bl(dF(A,j,x,y,z),0) == x and bl(dF(A,j,x,y,z),1) == y and bl(dF(A,j,x,y,z),2) == z for A in range(5) for x in range(5) for y in range(5) for z in range(5) for j in range(dm(A,x+y+z)))
gam = sum(gA(A) for A in range(5))
assert sum(thA(A) for A in range(5)) <= 1 and 0 < gam
assert all(vuA(w) < 5 for w in range(62))
assert all(vlA(w) < 5 for w in range(230))

def cix(l: Nat, m: Nat, n: Nat) -> Nat: ...
def ian(i: Nat) -> Nat: ...
def iap(z: Nat) -> Nat: ...
def iaq(z: Nat) -> Nat: ...
def iaz(e: Nat) -> Nat: ...
def ial(k: Nat, e: Nat) -> Nat: ...
def iao(p: Nat, q: Nat) -> Nat: ...
def ibn(i: Nat) -> Nat: ...
def ibp(z: Nat) -> Nat: ...
def ibq(z: Nat) -> Nat: ...
def ibz(e: Nat) -> Nat: ...
def ibl(k: Nat, e: Nat) -> Nat: ...
def ibo(p: Nat, q: Nat) -> Nat: ...
@table(1953)
def vsa(z: Nat) -> Real:
    return vua(fa(31,z))+vua(fb(31,z))
def sdv(a: Real, b: Real) -> Real:
    return 0 if b == 0 else a/b
def vsC(z: Nat, k: Nat) -> Real:
    return sdv(vua(fa(31,z))*vuC(fa(31,z),k)+vua(fb(31,z))*vuC(fb(31,z),k),vsa(z))
def vsm(z: Nat) -> Real:
    return sum(dl(fi(31,i,j),z) for i in range(62) for j in range(62))
@table(1953)
def vsc(z: Nat) -> Real:
    return vsm(z)*vuc(fa(31,z))*vuc(fb(31,z))*exp(-sdv(vua(fa(31,z))*vua(fb(31,z)),vsa(z))*nD(vuA(fa(31,z)),vuA(fb(31,z))))
@table(62,5)
def vud(w: Nat, A: Nat) -> Real:
    return sum((vuC(w,k)-nX(A,k))**2 for k in range(3))
@table(5,3,62)
def vuu(A: Nat, k: Nat, w: Nat) -> Real:
    return 2*vua(w)*(vuC(w,k)-nX(A,k))
@table(ian(0),62)
def vuK(z: Nat, w: Nat) -> Real:
    return wK(iap(z),iaq(z),vuc(w),vua(w),vud(w,rA(iap(z))),vud(w,rA(iaq(z))))
@table(ian(0),62)
def vuh(z: Nat, w: Nat) -> Real:
    return 1/(2*(vua(w)+ra(iaq(z))+ra(iap(z))))
@table(ian(1))
def vuT(e: Nat) -> Real:
    z = iaz(e)
    p = iap(z)
    q = iaq(z)
    l = ial(0,e)
    m = ial(1,e)
    n = ial(2,e)
    B = rA(q)
    u0 = wU(p,q,0)
    u1 = wU(p,q,1)
    u2 = wU(p,q,2)
    return sum(wE(l,vuh(z,w),u0,vuu(B,0,w),wE(m,vuh(z,w),u1,vuu(B,1,w),wE(n,vuh(z,w),u2,vuu(B,2,w),vuK(z,w)))) for w in range(62))
def vuS(p: Nat, q: Nat, l: Nat, m: Nat, n: Nat) -> Real:
    return sum(wE(l,1/(2*(vua(w)+ra(q)+ra(p))),wU(p,q,0),vuu(rA(q),0,w),wE(m,1/(2*(vua(w)+ra(q)+ra(p))),wU(p,q,1),vuu(rA(q),1,w),wE(n,1/(2*(vua(w)+ra(q)+ra(p))),wU(p,q,2),vuu(rA(q),2,w),wK(p,q,vuc(w),vua(w),vud(w,rA(p)),vud(w,rA(q)))))) for w in range(62))
def vuL(p: Nat, q: Nat, l: Nat, m: Nat, n: Nat) -> Real:
    e = iao(p,q)+cix(l,m,n)
    return vuT(e) if iap(iaz(e)) == p and iaq(iaz(e)) == q and ial(0,e) == l and ial(1,e) == m and ial(2,e) == n else vuS(p,q,l,m,n)
def vuP(i: Nat, q: Nat, l: Nat, m: Nat, n: Nat) -> Real:
    return sum(bc(rA(br(i)),rA(q),0,bl(i,0),x)*sum(bc(rA(br(i)),rA(q),1,bl(i,1),y)*sum(bc(rA(br(i)),rA(q),2,bl(i,2),z)*vuL(br(i),q,l+x,m+y,n+z) for z in range(bl(i,2)+1)) for y in range(bl(i,1)+1)) for x in range(bl(i,0)+1))
@table(230,5)
def vld(w: Nat, A: Nat) -> Real:
    return sum((vlC(w,k)-nX(A,k))**2 for k in range(3))
@table(5,3,230)
def vlu(A: Nat, k: Nat, w: Nat) -> Real:
    return 2*vla(w)*(vlC(w,k)-nX(A,k))
@table(ibn(0),230)
def vlK(z: Nat, w: Nat) -> Real:
    return wK(ibp(z),ibq(z),vlc(w),vla(w),vld(w,rA(ibp(z))),vld(w,rA(ibq(z))))
@table(ibn(0),230)
def vlh(z: Nat, w: Nat) -> Real:
    return 1/(2*(vla(w)+ra(ibq(z))+ra(ibp(z))))
@table(ibn(1))
def vlT(e: Nat) -> Real:
    z = ibz(e)
    p = ibp(z)
    q = ibq(z)
    l = ibl(0,e)
    m = ibl(1,e)
    n = ibl(2,e)
    B = rA(q)
    u0 = wU(p,q,0)
    u1 = wU(p,q,1)
    u2 = wU(p,q,2)
    return sum(wE(l,vlh(z,w),u0,vlu(B,0,w),wE(m,vlh(z,w),u1,vlu(B,1,w),wE(n,vlh(z,w),u2,vlu(B,2,w),vlK(z,w)))) for w in range(230))
def vlS(p: Nat, q: Nat, l: Nat, m: Nat, n: Nat) -> Real:
    return sum(wE(l,1/(2*(vla(w)+ra(q)+ra(p))),wU(p,q,0),vlu(rA(q),0,w),wE(m,1/(2*(vla(w)+ra(q)+ra(p))),wU(p,q,1),vlu(rA(q),1,w),wE(n,1/(2*(vla(w)+ra(q)+ra(p))),wU(p,q,2),vlu(rA(q),2,w),wK(p,q,vlc(w),vla(w),vld(w,rA(p)),vld(w,rA(q)))))) for w in range(230))
def vlL(p: Nat, q: Nat, l: Nat, m: Nat, n: Nat) -> Real:
    e = ibo(p,q)+cix(l,m,n)
    return vlT(e) if ibp(ibz(e)) == p and ibq(ibz(e)) == q and ibl(0,e) == l and ibl(1,e) == m and ibl(2,e) == n else vlS(p,q,l,m,n)
def vlP(i: Nat, q: Nat, l: Nat, m: Nat, n: Nat) -> Real:
    return sum(bc(rA(br(i)),rA(q),0,bl(i,0),x)*sum(bc(rA(br(i)),rA(q),1,bl(i,1),y)*sum(bc(rA(br(i)),rA(q),2,bl(i,2),z)*vlL(br(i),q,l+x,m+y,n+z) for z in range(bl(i,2)+1)) for y in range(bl(i,1)+1)) for x in range(bl(i,0)+1))
@table(1953,5)
def vsd(w: Nat, A: Nat) -> Real:
    return sum((vsC(w,k)-nX(A,k))**2 for k in range(3))
@table(5,3,1953)
def vsu(A: Nat, k: Nat, w: Nat) -> Real:
    return 2*vsa(w)*(vsC(w,k)-nX(A,k))
@table(ibn(0),1953)
def vsK(z: Nat, w: Nat) -> Real:
    return wK(ibp(z),ibq(z),vsc(w),vsa(w),vsd(w,rA(ibp(z))),vsd(w,rA(ibq(z))))
@table(ibn(0),1953)
def vsh(z: Nat, w: Nat) -> Real:
    return 1/(2*(vsa(w)+ra(ibq(z))+ra(ibp(z))))
@table(ibn(1))
def vsT(e: Nat) -> Real:
    z = ibz(e)
    p = ibp(z)
    q = ibq(z)
    l = ibl(0,e)
    m = ibl(1,e)
    n = ibl(2,e)
    B = rA(q)
    u0 = wU(p,q,0)
    u1 = wU(p,q,1)
    u2 = wU(p,q,2)
    return sum(wE(l,vsh(z,w),u0,vsu(B,0,w),wE(m,vsh(z,w),u1,vsu(B,1,w),wE(n,vsh(z,w),u2,vsu(B,2,w),vsK(z,w)))) for w in range(1953))
def vsS(p: Nat, q: Nat, l: Nat, m: Nat, n: Nat) -> Real:
    return sum(wE(l,1/(2*(vsa(w)+ra(q)+ra(p))),wU(p,q,0),vsu(rA(q),0,w),wE(m,1/(2*(vsa(w)+ra(q)+ra(p))),wU(p,q,1),vsu(rA(q),1,w),wE(n,1/(2*(vsa(w)+ra(q)+ra(p))),wU(p,q,2),vsu(rA(q),2,w),wK(p,q,vsc(w),vsa(w),vsd(w,rA(p)),vsd(w,rA(q)))))) for w in range(1953))
def vsL(p: Nat, q: Nat, l: Nat, m: Nat, n: Nat) -> Real:
    e = ibo(p,q)+cix(l,m,n)
    return vsT(e) if ibp(ibz(e)) == p and ibq(ibz(e)) == q and ibl(0,e) == l and ibl(1,e) == m and ibl(2,e) == n else vsS(p,q,l,m,n)
def vsP(i: Nat, q: Nat, l: Nat, m: Nat, n: Nat) -> Real:
    return sum(bc(rA(br(i)),rA(q),0,bl(i,0),x)*sum(bc(rA(br(i)),rA(q),1,bl(i,1),y)*sum(bc(rA(br(i)),rA(q),2,bl(i,2),z)*vsL(br(i),q,l+x,m+y,n+z) for z in range(bl(i,2)+1)) for y in range(bl(i,1)+1)) for x in range(bl(i,0)+1))
@table(nB,7)
def lco(j: Nat, t: Nat) -> Real:
    return -bl(j,t)*(real(bl(j,t))-1)/2 if t < 3 else -2*ra(br(j))**2 if t < 6 else ra(br(j))*(2*real(bl(j,0)+bl(j,1)+bl(j,2))+3)
def lpw(j: Nat, t: Nat, k: Nat) -> Nat:
    return bl(j,k)-2 if t == k else bl(j,k)+2 if t == k+3 else bl(j,k)
def bT(i: Nat, j: Nat) -> Real:
    return sum(lco(j,t)*prod(ov1(br(i),br(j),k,bl(i,k),lpw(j,t,k)) for k in range(3)) for t in range(7))
def bTT(i: Nat, j: Nat) -> Real:
    return sum(lco(i,s)*sum(lco(j,t)*prod(ov1(br(i),br(j),k,lpw(i,s,k),lpw(j,t,k)) for k in range(3)) for t in range(7)) for s in range(7))
@table(nB,nB)
def bTV(i: Nat, j: Nat) -> Real:
    return sum(lco(j,t)*vuP(i,br(j),lpw(j,t,0),lpw(j,t,1),lpw(j,t,2)) for t in range(7))
@table(nB,nB)
def bH(i: Nat, j: Nat) -> Real:
    return bT(i,j)+vuP(i,br(j),bl(j,0),bl(j,1),bl(j,2))
def bA0(i: Nat, j: Nat) -> Real:
    return 9/8*(bT(i,j)+vlP(i,br(j),bl(j,0),bl(j,1),bl(j,2)))-bH(i,j)/8-(bTT(i,j)+bTV(i,j)+bTV(j,i)+vsP(i,br(j),bl(j,0),bl(j,1),bl(j,2)))/gam
@table(nB,nB)
def bA1(i: Nat, j: Nat) -> Real:
    return bA0(i,j) if br(j) <= br(i) else 0
@table(nB,nB)
def bA(i: Nat, j: Nat) -> Real:
    return bA1(i,j) if br(j) <= br(i) else bA1(j,i)

def oZ0(c: Nat, i: Nat) -> Real: ...
def oL0(c: Nat, i: Nat) -> Real: ...
def oC0(p: Nat, i: Nat) -> Real: ...
@table(nF,nB)
def oZ(c: Nat, i: Nat) -> Real:
    return oZ0(c,i)
@table(nF,nF)
def oL(c: Nat, i: Nat) -> Real:
    return oL0(c,i)
@table(50,112)
def oC(p: Nat, i: Nat) -> Real:
    return oC0(p,i)
def hP(p: Nat, q: Nat) -> Real: ...
def tx(A: Nat, k: Nat, a: Nat) -> Real: ...
def tp(A: Nat, k: Nat, p: Nat) -> Real: ...
def tl(A: Nat, k: Nat) -> Real: ...
def ts(A: Nat, k: Nat) -> Real: ...
def la0(A: Nat, a: Nat) -> Nat: ...
def la(A: Nat, a: Nat) -> Nat:
    return la0(A,a)%400
@table(nF,nB)
def oAZ(c: Nat, i: Nat) -> Real:
    return sum(oZ(c,j)*bA(i,j) for j in range(nB))
@table(nF,nF)
def oSZ(c: Nat, i: Nat) -> Real:
    return sum(oZ(c,j)*bS(i,j) for j in range(nB))
@table(nF,nF)
def oHZ(c: Nat, i: Nat) -> Real:
    return sum(oZ(c,j)*bH(i,j) for j in range(nB))
@table(nF,nF)
def oY0(c: Nat, d: Nat) -> Real:
    return sum(oL(d,i)*oHZ(c,i) for i in range(d+1))
@table(nF,nF)
def oY(c: Nat, i: Nat) -> Real:
    return sum(oL(d,i)*oY0(c,d) for d in range(nF))
@table(nF,nF)
def oSY(c: Nat, i: Nat) -> Real:
    return sum(oY(c,j)*bS(i,j) for j in range(nF))
@table(50,nF)
def opz(p: Nat, c: Nat) -> Real:
    return sum(oC(p,i)*oSZ(c,i) for i in range(112))
@table(4,64,nF)
def oaz(A: Nat, k: Nat, c: Nat) -> Real:
    return sum(tx(A,k,a)*oSZ(c,la(A,a)) for a in range(72))-sum(tp(A,k,p)*opz(p,c) for p in range(50))
@table(50,nF)
def ohz(p: Nat, c: Nat) -> Real:
    return sum(hP(p,q)*opz(q,c) for q in range(50))
def oM(c: Nat, d: Nat) -> Real:
    return 0.99996*(sum(oZ(c,i)*oAZ(d,i) for i in range(nB))+(2*sum(oY(c,i)*oHZ(d,i) for i in range(nF))-sum(oY(c,i)*oSY(d,i) for i in range(nF)))/gam)-sum(opz(p,c)*ohz(p,d) for p in range(50))-sum(tl(A,k)*(oaz(A,k,c)*oaz(A,k,d)) for A in range(4) for k in range(64))
assert 400 <= nF
assert psd(nF,lambda c,d: sum(oL(c,i)*oSZ(d,i) for i in range(nF))-dl(c,d)/2)
assert psd(nF,lambda c,d: oM(c,d))

def qn(i: Nat) -> Nat: ...
def qa(z: Nat) -> Nat: ...
def qb(z: Nat) -> Nat: ...
def ql(z: Nat) -> Nat: ...
def qm(z: Nat) -> Nat: ...
def qid(i: Nat, j: Nat, k: Nat) -> Nat: ...
def qo(z: Nat) -> Nat: ...
def qc(z: Nat) -> Nat: ...
def qr(c: Nat, z: Nat) -> Nat: ...
def q1(e: Nat) -> Nat: ...
def q2(e: Nat) -> Nat: ...
assert all((qa(qid(i,j,k)) == br(i) and ql(qid(i,j,k)) == bl(i,k) and qb(qid(i,j,k)) == br(j) and qm(qid(i,j,k)) == bl(j,k)) or (qa(qid(i,j,k)) == br(j) and ql(qid(i,j,k)) == bl(j,k) and qb(qid(i,j,k)) == br(i) and qm(qid(i,j,k)) == bl(i,k)) for i in range(400) for j in range(400) for k in range(3))
@table(qn(0))
def qp(z: Nat) -> Real:
    return ra(qa(z))+ra(qb(z))
@table(qn(0),3)
def qP(z: Nat, k: Nat) -> Real:
    return (ra(qa(z))*nX(rA(qa(z)),k)+ra(qb(z))*nX(rA(qb(z)),k))/qp(z)
@table(qn(0),3,9)
def qE(z: Nat, k: Nat, t: Nat) -> Real:
    return qm_product(ra(qa(z)),nX(rA(qa(z)),k),ql(z),ra(qb(z)),nX(rA(qb(z)),k),qm(z),t)
@table(qn(0),3,9)
def qF(z: Nat, k: Nat, t: Nat) -> Real:
    return qE(z,k,t)*(-1)**t
#(.p .q .e) = p*q/(p+q)*e/(p*q/(p+q)+e)
#(.p .q .e .x t) = sqrt(pi/(p+q))*sqrt(pi/(p*q/(p+q)+e))*exp(-qw(p,q,e)*x**2)*qm_gauss_derivative(t,qw(p,q,e),x)
#(a b c d k w t) = qh(ra(a)+ra(b),ra(c)+ra(d),rex(w),(ra(a)*nX(rA(a),k)+ra(b)*nX(rA(b),k))/(ra(a)+ra(b))-(ra(c)*nX(rA(c),k)+ra(d)*nX(rA(d),k))/(ra(c)+ra(d)),t)
def qS(y: Nat, z: Nat, k: Nat, w: Nat) -> Real:
    m = qp(y)*qp(z)
    d = 1/(m+rex(w)*(qp(y)+qp(z)))
    v = m*rex(w)*d
    x = qP(y,k)-qP(z,k)
    return pi*sqrt(d)*exp(-v*(x*x))*sum(qE(y,k,t)*sum(qF(z,k,s)*qm_gauss_derivative(t+s,v,x) for s in range(ql(z)+qm(z)+1)) for t in range(ql(y)+qm(y)+1))
@table(3,qn(1),10)
def qT(k: Nat, e: Nat, w: Nat) -> Real:
    return qS(q1(e),q2(e),k,w)
def qe(y: Nat, z: Nat) -> Nat:
    return qo(y)+qr(qc(y),z) if z <= y else qo(z)+qr(qc(z),y)
def qk(e: Nat, y: Nat, z: Nat) -> Nat:
    return 1 if (q1(e) == y and q2(e) == z) or (q1(e) == z and q2(e) == y) else 0
def eAO(i: Nat, j: Nat, m: Nat, n: Nat) -> Real:
    a = qe(qid(i,j,0),qid(m,n,0))
    b = qe(qid(i,j,1),qid(m,n,1))
    c = qe(qid(i,j,2),qid(m,n,2))
    return sum(rc(w)*(qT(0,a,w)*qT(1,b,w)*qT(2,c,w)) for w in range(10)) if qk(a,qid(i,j,0),qid(m,n,0)) == 1 and qk(b,qid(i,j,1),qid(m,n,1)) == 1 and qk(c,qid(i,j,2),qid(m,n,2)) == 1 else sum(rc(w)*prod(qS(qid(i,j,k),qid(m,n,k),k,w) for k in range(3)) for w in range(10))
def eP(x: Nat, y: Nat) -> Real:
    return eAO(fa(56,x),fb(56,x),fa(56,y),fb(56,y))
@table(3164*6329)
def eT0(z: Nat) -> Real:
    return eP(fa(3164,z),fb(3164,z))
@table(6328,112,50)
def eT1(x: Nat, k: Nat, s: Nat) -> Real:
    return sum(oC(s,l)*eT0(fi(3164,x,fi(56,k,l))) for l in range(112))
@table(6328,1275)
def eT2(x: Nat, y: Nat) -> Real:
    a = fa(25,y)
    b = fb(25,y)
    return sum(oC(a,k)*eT1(x,k,b) for k in range(112))
@table(1275,112,50)
def eT3(y: Nat, i: Nat, q: Nat) -> Real:
    return sum(oC(q,j)*eT2(fi(56,i,j),y) for j in range(112))
@table(1275,50,50)
def eT4(y: Nat, p: Nat, q: Nat) -> Real:
    return sum(oC(p,i)*eT3(y,i,q) for i in range(112))
@table(4,72,72)
def tau(A: Nat, a: Nat, b: Nat) -> Real:
    return sum(ts(A,k)*(tx(A,k,a)*tx(A,k,b)) for k in range(64))
def tR(A: Nat, i: Nat, j: Nat) -> Real:
    return sum(0 if tau(A,a,b) == 0 else tau(A,a,b)*eAO(la(A,a),i,la(A,b),j) for a in range(72) for b in range(72))
@table(4,112,112)
def tR0(A: Nat, i: Nat, j: Nat) -> Real:
    return tR(A,i,j)
@table(4,112,50)
def tR1(A: Nat, i: Nat, q: Nat) -> Real:
    return sum(oC(q,j)*tR0(A,i,j) for j in range(112))
@table(4,50,50)
def tR2(A: Nat, p: Nat, q: Nat) -> Real:
    return sum(oC(p,i)*tR1(A,i,q) for i in range(112))
@table(4,4)
def tRR(A: Nat, B: Nat) -> Real:
    return sum(0 if tau(B,a,b) == 0 else tau(B,a,b)*tR(A,la(B,a),la(B,b)) for a in range(72) for b in range(72))
def yE(p: Nat, z: Nat) -> Real: ...
def yD(z: Nat) -> Real: ...
def tri(i: Nat, j: Nat) -> Nat:
    return max(i,j)*(max(i,j)+1)//2+min(i,j)
@table(50,50,50,50)
def yY(p: Nat, q: Nat, t: Nat, s: Nat) -> Real:
    return yD(min(tri(p*50+t,q*50+s),tri(t*50+p,s*50+q)))+dl(p,q)*yE(p,tri(t,s))
def yR(p: Nat, q: Nat, t: Nat, s: Nat) -> Real:
    return sum(yY(p,q,a,b)*eT4(fi(25,a,t),s,b) for a in range(50) for b in range(50))+sum(dl(p,A)*dl(q,A)*tR2(A,t,s) for A in range(4))
@table(1275,50,50)
def yT(z: Nat, t: Nat, s: Nat) -> Real:
    return yR(fa(25,z),fb(25,z),t,s)
@table(1275,4)
def yU(z: Nat, B: Nat) -> Real:
    return sum(yY(fa(25,z),fb(25,z),a,b)*tR2(B,a,b) for a in range(50) for b in range(50))+sum(dl(fa(25,z),A)*dl(fb(25,z),A)*tRR(A,B) for A in range(4))
@table(1275,50,50)
def yQ0(z: Nat, t: Nat, s: Nat) -> Real:
    return sum(yY(t,s,a,b)*yT(z,a,b) for a in range(50) for b in range(50))+sum(dl(t,A)*dl(s,A)*yU(z,A) for A in range(4)) if fi(25,t,s) <= z else 0
def yQ1(p: Nat, q: Nat, t: Nat, s: Nat) -> Real:
    return yQ0(fi(25,p,q),t,s) if q <= p else yQ0(fi(25,p,q),s,t)
def yQ(p: Nat, q: Nat, t: Nat, s: Nat) -> Real:
    return yQ1(p,q,t,s) if fi(25,t,s) <= fi(25,p,q) else yQ1(t,s,p,q)

@table(400,50)
def pS0(i: Nat, q: Nat) -> Real:
    return sum(oC(q,j)*bS(i,j) for j in range(112))
@table(50,50)
def pS(p: Nat, q: Nat) -> Real:
    return sum(oC(p,i)*pS0(i,q) for i in range(112))
def tN(A: Nat, k: Nat) -> Real:
    return sum(tx(A,k,a)*sum(tx(A,k,b)*bS(la(A,a),la(A,b)) for b in range(72)) for a in range(72))+2*sum(tx(A,k,a)*sum(tp(A,k,q)*pS0(la(A,a),q) for q in range(50)) for a in range(72))+sum(tp(A,k,p)*sum(tp(A,k,q)*pS(p,q) for q in range(50)) for p in range(50))
@table(4,64)
def tC(A: Nat, k: Nat) -> Real:
    return ts(A,k)**2*tN(A,k)/(4*tl(A,k))
@table(4,50,50)
def tW(A: Nat, t: Nat, s: Nat) -> Real:
    return sum(ts(A,k)*(tp(A,k,t)*tp(A,k,s))-tC(A,k)*(dl(t,A)*dl(s,A)) for k in range(64))
def cW(p: Nat, q: Nat, t: Nat, s: Nat) -> Real:
    return yY(p,q,t,s)-yQ(p,q,t,s)/2+sum(dl(p,A)*dl(q,A)*tW(A,t,s) for A in range(4))
def cF(b: Nat, i: Nat, k: Nat) -> Real: ...
def cf(k: Nat) -> Real: ...
def cn(b: Nat) -> Nat: ...
def cm(b: Nat, p: Nat, q: Nat) -> Nat: ...
def cw(b: Nat, p: Nat, q: Nat) -> Real: ...
def cE(b: Nat, p: Nat, k: Nat) -> Real: ...
def cnu(i: Nat) -> Real: ...
@table(4,cn(4),cn(4))
def cG(b: Nat, i: Nat, j: Nat) -> Real:
    return sum(cF(b,i,k)*cF(b,j,k) for k in range(cn(b)))
def cB(b: Nat, p: Nat, q: Nat, t: Nat, s: Nat) -> Real:
    return cw(b,p,q)*cw(b,t,s)*cG(b,cm(b,p,q),cm(b,t,s))
@table(3,50,50)
def cS(b: Nat, p: Nat, q: Nat) -> Real:
    return sum(cE(b,p,k)*cE(b,q,k) for k in range(50))
def cQ(p: Nat, q: Nat, t: Nat, s: Nat) -> Real:
    return cB(2,p,q,t,s)+cB(3,p,q,t,s)
def cq1(a: Nat, b: Nat) -> Real:
    return sum(2*cQ(k,a,k,b)+2*cQ(a,k,b,k)-cQ(k,a,b,k)-cQ(a,k,k,b) for k in range(50))
def cv1(a: Nat, b: Nat) -> Real:
    return sum(cf(k)*(cw(1,a,b)*cF(1,cm(1,a,b),k)) for k in range(cn(1)))
ctr2 = sum(cS(2,k,k) for k in range(50))
def cR(a: Nat, b: Nat, c: Nat, d: Nat) -> Real:
    return cW(a,b,c,d)+cB(0,c,a,b,d)/3+2/3*cB(0,d,a,b,c)-cB(1,c,a,b,d)-cQ(a,b,c,d)+dl(b,d)*(cS(1,a,c)-cS(2,a,c)-abs(cnu(0))*dl(a,c))
def cH(a: Nat, b: Nat) -> Real:
    return hP(a,b)-sum(cB(0,k,a,k,b) for k in range(50))-sum(cB(1,k,a,k,b) for k in range(50))-2*cv1(a,b)+cq1(a,b)+cS(0,a,b)-14*cS(1,a,b)+14*cS(2,a,b)+(2*ctr2+28*abs(cnu(0)))*dl(a,b)
cC = sum(cf(k)**2 for k in range(cn(1)))+sum(4*cQ(p,q,p,q)-2*cQ(p,q,q,p) for p in range(50) for q in range(50))+2*sum(cS(0,k,k) for k in range(50))+30*ctr2+210*abs(cnu(0))
eLow = show(sum(nZ(a)*nZ(b)/sqrt(nD(a,b)) for a in range(5) for b in range(a))+15*sum(eA(A) for A in range(5))-ons()-0.105-cC)
assert all(0 < tl(A,k) for A in range(4) for k in range(64))
assert psd(100,lambda p,q: dl(p,q)-dl(p%2,q%2)*pS(p//2,q//2))
assert psd(50,lambda p,q: cH(p,q))
assert psd(2500,lambda i,j: cR(i//50,i%50,j//50,j%50)+cR(i%50,i//50,j%50,j//50))

def ha0(i: Nat) -> Real: ...
def hX(i: Nat, k: Nat) -> Real: ...
def hC(s: Nat, i: Nat, p: Nat) -> Real: ...
@table(80)
def hxa(i: Nat) -> Real:
    return max(ha0(i),0.001)
def hO(i: Nat, j: Nat, k: Nat) -> Real:
    return qm_overlap(hxa(i),hX(i,k),0,hxa(j),hX(j,k),0)
@table(80,80)
def hS(i: Nat, j: Nat) -> Real:
    return prod(hO(i,j,k) for k in range(3))
@table(80,80)
def hK(i: Nat, j: Nat) -> Real:
    return prod(qm_product(hxa(i),hX(i,k),0,hxa(j),hX(j,k),0,0) for k in range(3))
@table(80,80,3)
def hM(i: Nat, j: Nat, k: Nat) -> Real:
    return (hxa(i)*hX(i,k)+hxa(j)*hX(j,k))/(hxa(i)+hxa(j))
def hH(i: Nat, j: Nat) -> Real:
    return sum(prod(qm_slopes(hxa(i),hX(i,m),0,hxa(j),hX(j,m),0) if m == k else hO(i,j,m) for m in range(3))/2 for k in range(3))-sum(nZ(A)*(2*pi/(hxa(i)+hxa(j))*hK(i,j)*boys(0,(hxa(i)+hxa(j))*sum((hM(i,j,k)-nX(A,k))**2 for k in range(3)))) for A in range(5))
def hE(i: Nat, j: Nat, m: Nat, n: Nat) -> Real:
    p = hxa(i)+hxa(j)
    q = hxa(m)+hxa(n)
    return 2*pi**2*sqrt(pi/(p+q))/(p*q)*hK(i,j)*hK(m,n)*boys(0,p*q/(p+q)*sum((hM(i,j,k)-hM(m,n,k))**2 for k in range(3)))
def hE2(x: Nat, y: Nat) -> Real:
    return hE(fa(40,x),fb(40,x),fa(40,y),fb(40,y))
@table(1620*3241)
def hT(z: Nat) -> Real:
    return hE2(fa(1620,z),fb(1620,z))
@table(2,8,8)
def hW(s: Nat, i: Nat, j: Nat) -> Real:
    return sum(hC(s,j,p)*sum(hS(p,q)*hC(s,i,q) for q in range(80)) for p in range(80))-sum(hW(s,k,j)*hW(s,k,i)/hW(s,k,k) for k in range(i))
@table(2,8,80)
def hU(s: Nat, i: Nat, p: Nat) -> Real:
    return (hC(s,i,p)-sum(hW(s,k,i)/sqrt(hW(s,k,k))*hU(s,k,p) for k in range(i)))/sqrt(hW(s,i,i))
@table(2,80,80)
def hD(s: Nat, p: Nat, q: Nat) -> Real:
    return sum(hU(s,i,p)*hU(s,i,q) for i in range(8-s))
eHF = show(sum(nZ(a)*nZ(b)/sqrt(nD(a,b)) for a in range(5) for b in range(a))+sum((hD(0,p,q)+hD(1,p,q))*hH(p,q) for p in range(80) for q in range(80))+sum(((hD(0,p,q)+hD(1,p,q))*(hD(0,r,s)+hD(1,r,s))-hD(0,p,s)*hD(0,q,r)-hD(1,p,s)*hD(1,q,r))*hT(fi(1620,fi(40,p,q),fi(40,r,s))) for p in range(80) for q in range(80) for r in range(80) for s in range(80))/2)
assert all(0 < hW(s,i,i) for s in range(2) for i in range(8))

assert eHF < eLow+2.7668
```

The certificate's arrays, by value or by size: br: 1653; bl: 1653 × 3; rA: 175; ra0: 175; nRa = 175; nBi = 1653; nFs = 603; eA = [-0.021201151999999997, -0.021201151999999997, -0.021201151999999997, -0.021201151999999997, -0.021201151999999997]; gA = [-0.004062975324099501, 0.0074596377970283095, 0.00726544105311217, 0.008303849727879379, 0.016117286204612946]; vla0: 230; vlc: 230; vlA: 230; vua0: 62; vuc: 62; vuA: 62; ks0: 10; kw0: 10; cs0 = [0.0, 3.0, 10.0]; cq: 5 × 3; rc: 10; re0 = [0.0, 0.009245, 0.022188, 0.046224999999999995, 0.09244999999999999, 0.20339000000000002, 0.5, 2.2, 11.0, 70.0]; dg0: 520; dm: 5 × 13; dr: 5 × 13 × 10; dI: 5 × 6 × 10 × 10; dF: 5 × 10 × 5 × 5 × 5; thA = [0.28682984387798127, 0.20043324791487915, 0.19994291537283046, 0.20330564372870524, 0.10938834910560401]; dt: 5 × 6; cix: 11 × 11 × 11; ian = [30625, 2133936]; iap: 30625; iaq: 30625; iaz: 2133936; ial: 3 × 2133936; iao: 175 × 175; ibn = [15400, 461204]; ibp: 15400; ibq: 15400; ibz: 461204; ibl: 3 × 461204; ibo: 175 × 175; oZ0: 603 × 1653; oL0: 603 × 603; la0: 4 × 72; qa: 5565; ql: 5565; qb: 5565; qm: 5565; qid: 400 × 400 × 3; qc: 5565; qr: 46 × 5565; qo: 5565; q1: 3592993; q2: 3592993; qn = [5565, 3592993]; tx: 4 × 64 × 72; tp: 4 × 64 × 50; tl: 4 × 64; ts: 4 × 64; hP: 50 × 50; oC0: 50 × 112; yD: 3126250; yE: 50 × 1275; cF: 4 × 901 × 282; cf: 282; cn = [271, 282, 20, 16, 901]; cm: 4 × 50 × 50; cw: 4 × 50 × 50; cnu = [5.9999999999999995e-05]; cE: 3 × 50 × 50; ha0: 80; hX: 80 × 3; hC: 2 × 8 × 80.

The calls to `show` printed:

```text
[-50.26858289726732444243352 +/- 4.20e-24]
[-47.50184659823448142928718 +/- 1.27e-24]
```

## Proof

Comments that start with `-->` or `/->` are Lean's own output: what is new in the first goal and its hypotheses before the next tactic, apart from very long entries. In them, … is a subterm that hasn't changed since that goal or hypothesis was last shown.

```lean
-- Left out here: 1264 repetitive declarations (Config, unit, unitOf, …, orbitals_of_gramSchmidt).
section
noncomputable section
namespace W
open QM Numerics Real Filter Topology
macro "fp" : tactic => `(tactic| first | fun_prop | fun_prop (disch := positivity) | (intros; fun_prop))
macro "sc " i:ident h:ident : tactic => `(tactic| (refine Finset.sum_congr rfl fun $i hh => ?_; have $h := Finset.mem_range.1 hh))
macro "sl " i:ident h:ident : tactic => `(tactic| (refine Finset.sum_le_sum fun $i hh => ?_; have $h := Finset.mem_range.1 hh))
macro "sr" : tactic => `(tactic| ((repeat (refine Finset.sum_congr rfl fun _ _ => ?_)); ring1))
macro "ic " x:ident : tactic => `(tactic| (refine integral_congr_ae (Filter.Eventually.of_forall fun $x => ?_); try beta_reduce))
def lc {X : Type} (n : ℕ) (c : ℕ → ℝ) (F : ℕ → X → ℝ) (x : X) : ℝ := ∑ i ∈ Finset.range (n),  c i * F i x
@[fun_prop] theorem trial_lc (n c) {F : ℕ → Space → ℝ} (h : ∀ i, Trial (F i)) : Trial (lc n c F) := by
  unfold lc; /-> ⊢ Trial fun x => ∑ i ∈ Finset.range n, c i * F i x -/ fp
theorem int_lc (n c) {F : ℕ → Space → ℝ} {g : Space → ℝ} (h : ∀ i, Rapid (F i)) (hg : Rapid g) :
    ∫ x, lc n c F x * g x = ∑ i ∈ Finset.range (n),  c i * ∫ x, F i x * g x := by
  simp only [lc, Finset.sum_mul, mul_assoc]
  --> ⊢ ∫ (x : Space), ∑ x_1 ∈ Finset.range n, c x_1 * (F x_1 x * g x) = …
  rw [integral_finsetSum _ (by fp)]; /-> ⊢ ∑ i ∈ Finset.range n, ∫ (a : Space), c i * (F i a * g a) = … -/ simp only [integral_const_mul]
theorem int_lc' (n c) {F : ℕ → Space → ℝ} {g : Space → ℝ} (h : ∀ i, Rapid (F i)) (hg : Rapid g) :
    ∫ x, g x * lc n c F x = ∑ i ∈ Finset.range (n),  c i * ∫ x, g x * F i x := by
  simp only [mul_comm (g _)]; /-> ⊢ ∫ (x : Space), lc n c F x * g x = ∑ x ∈ Finset.range n, c x * ∫ (x_1 : Space), F x x_1 * g x_1 -/ exact int_lc n c h hg
@[fun_prop] theorem rapid_lc (n c) {F : ℕ → Space → ℝ} (h : ∀ i, Rapid (F i)) : Rapid (lc n c F) := by
  unfold lc; /-> ⊢ Rapid fun x => ∑ i ∈ Finset.range n, c i * F i x -/ fp
theorem tri_sum (n : ℕ) (f : ℕ → ℕ → ℝ) (h : ∀ i j, f i j = f j i) :
    (∑ i ∈ Finset.range (n), ∑ j ∈ Finset.range (n),  f i j) = ∑ i ∈ Finset.range (n),  (f i i + 2 * ∑ j ∈ Finset.range (i),  f i j) := by
  induction n with
  | zero => simp
  | succ n ih =>
    rw [Finset.sum_range_succ (fun i => f i i + _), ← ih]
    simp only [Finset.sum_range_succ, Finset.sum_add_distrib, h _ n]; ring
theorem psd_low {n : ℕ} {A B : ℕ → ℕ → ℝ} (h : psd n fun i j => if i < j then 0 else (if i = j then 1 else 2) * A i j)
    (e : ∀ i j, A i j = B i j) (s : ∀ i j, B i j = B j i) : psd n B := by
  intro x
  have a := psd_add h (psd_transpose h)
  --> a : psd n fun i j => (if i < j then 0 else (if i = j then 1 else 2) * A i j) + if j < i then 0 else (if j = i then 1 else 2) * A j i
  have b : psd n fun i j => 2 * B i j := psd_congr a (by
    --> ⊢ ∀ i < n, ∀ j < n, ((if i < j then 0 else (if i = j then 1 else 2) * A i j) + if j < i then 0 else (if j = i then 1 else 2) * A j i) = 2 * B i j
    intro i _ j _; simp only [e, s j i]; /-> i : ℕ;  a✝¹ : i < n;  j : ℕ;  a✝ : j < n  ⊢ ((if i < j then 0 else (if i = j then 1 else 2) * B i j) + if j < i then 0 else (if j = i then 1 else 2) * B i j) = 2 * B i j -/ split_ifs <;> first | omega | ring1)
  have c := b x
  have : (∑ i ∈ Finset.range (n), ∑ j ∈ Finset.range (n),  x i * (2 * B i j) * x j) = 2 * ∑ i ∈ Finset.range (n), ∑ j ∈ Finset.range (n),  x i * B i j * x j := by
    simp only [Finset.mul_sum]; /-> ⊢ … = ∑ x_1 ∈ Finset.range n, ∑ i ∈ Finset.range n, 2 * (x x_1 * B x_1 i * x i) -/ sr
  linarith

end W
end
end

-- Module Ig
section
noncomputable section
namespace W
open QM Numerics Real Filter Topology
set_option maxHeartbeats 1000000
def ctr (A : ℕ) : Space := !₂[nX A 0, nX A 1, nX A 2]
theorem ctr_ap (A) (k : Fin 3) : ctr A k = nX A k := by fin_cases k <;> rfl
theorem nuc_eq : nuclei = nucleiOf 5 nZ nX := by
  simp [nuclei, nucleiOf, List.range_succ, nZ, nX, nX0]
theorem S3 (f : ℕ → ℝ) : (∑ k ∈ Finset.range (3),  f k) = f 0 + f 1 + f 2 := by simp [Finset.sum_range_succ]
theorem P3 (f : ℕ → ℝ) : (∏ k ∈ Finset.range 3, f k) = f 0 * f 1 * f 2 := by simp [Finset.prod_range_succ]
theorem nsq (x y : Space) : ‖x - y‖ ^ 2 = (x 0 - y 0) ^ 2 + (x 1 - y 1) ^ 2 + (x 2 - y 2) ^ 2 := by
  rw [EuclideanSpace.norm_sq_eq]; simp [Fin.sum_univ_three]
theorem nD_eq (A B) : ‖ctr A - ctr B‖ ^ 2 = nD A B := by rw [nsq, nD, S3]; /-> ⊢ ((ctr A).ofLp 0 - (ctr B).ofLp 0) ^ 2 + ((ctr A).ofLp 1 - (ctr B).ofLp 1) ^ 2 + ((ctr A).ofLp 2 - (ctr B).ofLp 2) ^ 2 = (nX A 0 - nX B 0) ^ 2 + (nX A 1 - nX B 1) ^ 2 + (nX A 2 - nX B 2) ^ 2 -/ rfl
theorem fo_sp {H i j} (a : i < 2 * H) (b : j ≤ i) : fa H (fo H i j) = i ∧ fb H (fo H i j) = j ∧ fo H i j < H * (2 * H + 1) := by
  have k (x y) (h : y < 2 * H + 1) : (x * (2 * H + 1) + y) / (2 * H + 1) = x ∧ (x * (2 * H + 1) + y) % (2 * H + 1) = y :=
    (Nat.div_mod_unique (by omega)).2 ⟨by ring, h⟩
  rw [← Nat.div_lt_iff_lt_mul (by omega)]
  --> ⊢ fa H (fo H i j) = i ∧ fb H (fo H i j) = j ∧ fo H i j / (2 * H + 1) < H
  unfold fo; split_ifs
  --> h✝ : H ≤ i
  --> ⊢ fa H ((i - H) * (2 * H + 1) + j) = i ∧ fb H ((i - H) * (2 * H + 1) + j) = j ∧ ((i - H) * (2 * H + 1) + j) / (2 * H + 1) < H
  · simp only [fa, fb, k _ j (by omega)]; /-> ⊢ (if j ≤ i - H + H then i - H + H else H - 1 - (i - H)) = i ∧ (if j ≤ i - H + H then j else 2 * H - j) = j ∧ i - H < H -/ split_ifs <;> omega
  --> h✝ : ¬H ≤ i
  --> ⊢ fa H ((H - 1 - i) * (2 * H + 1) + (2 * H - j)) = i ∧ fb H ((H - 1 - i) * (2 * H + 1) + (2 * H - j)) = j ∧ ((H - 1 - i) * (2 * H + 1) + (2 * H - j)) / (2 * H + 1) < H
  · simp only [fa, fb, k _ (2 * H - j) (by omega)]; /-> ⊢ (if 2 * H - j ≤ H - 1 - i + H then H - 1 - i + H else H - 1 - (H - 1 - i)) = i ∧ (if 2 * H - j ≤ H - 1 - i + H then 2 * H - j else 2 * H - (2 * H - j)) = j ∧ H - 1 - i < H -/ split_ifs <;> omega
theorem fi_lt (H) {i j} (a : i < 2 * H) (b : j < 2 * H) : fi H i j < H * (2 * H + 1) := by
  unfold fi; split_ifs with h; /-> h : j ≤ i  ⊢ fo H i j < H * (2 * H + 1) -/ exacts [(fo_sp a h).2.2, (fo_sp b (by omega)).2.2]
theorem fold (H) {i j} (f : ℕ → ℕ → ℝ) (s : ∀ i < 2 * H, ∀ j < 2 * H, f i j = f j i) (a : i < 2 * H) (b : j < 2 * H) : f (fa H (fi H i j)) (fb H (fi H i j)) = f i j := by
  unfold fi; split_ifs with h
  --> h : j ≤ i  ⊢ f (fa H (fo H i j)) (fb H (fo H i j)) = f i j
  · simp only [fo_sp a h]
  --> h : ¬j ≤ i  ⊢ f (fa H (fo H j i)) (fb H (fo H j i)) = f i j
  · simp only [fo_sp b (not_le.1 h).le, s i a j b]
theorem ra_pos (p) : 0 < ra p := lt_max_of_lt_right (by norm_num)
def gt3 (p : ℕ) (l : ℕ → ℕ) : Space → ℝ := gto (ra p) (ctr (rA p)) fun k => l k
@[fun_prop] theorem gt3_t (p l) : Trial (gt3 p l) := by have := ra_pos p; unfold gt3; /-> this : 0 < ra p  ⊢ Trial (gto (ra p) (ctr (rA p)) fun k => l ↑k) -/ fp
@[fun_prop] theorem gt3_r (p l) : Rapid (gt3 p l) := (gt3_t p l).rapid
def bf (i : ℕ) : Space → ℝ := gt3 (br i) (bl i)
@[fun_prop] theorem bf_t (i) : Trial (bf i) := gt3_t _ _
@[fun_prop] theorem bf_r (i) : Rapid (bf i) := gt3_r _ _
theorem exr0 (h u) : exr 0 h u = 1 := by rw [exr]; simp
theorem exr1 (h u) : exr 1 h u = u := by rw [exr]; simp
theorem exr2 (n h u) : exr (n + 2) h u = u * exr (n + 1) h u + (n + 1) * h * exr n h u := by rw [exr]; simp
theorem exq_eq (n h w u) : qm_expansion 0 n 0 h w u = exq n h u := by
  have q : exq n h u = exr n h u := by
    unfold exq exs; /-> ⊢ (if n = 0 then 1 else if n = 1 then u else if n = 2 then u * u + h else if n = 3 then u * (u * u + 3 * h) else if n = 4 then u * u * (u * u) + 3 * h * (u * u + u * u + h) else if n = 5 then u * (u * u * (u * u) + h * (10 * (u * u) + 15 * h)) else if n = 6 then u * u * (u * u) * (u * u) + 15 * h * (u * u * (u * u) + h * (3 * (u * u) + h)) else exr n h u) = exr n h u -/ split_ifs <;> subst_vars <;> simp only [exr2, exr1, exr0, zero_add] <;> push_cast <;> ring
  rw [q]; clear q
  --> ⊢ qm_expansion 0 n 0 h w u = exr n h u
  obtain ⟨E, e⟩ : ∃ E : ℕ → ℕ → ℝ, ∀ n t, qm_expansion 0 n t h w u = E n t := ⟨_, fun _ _ => rfl⟩
  have z (n t) (k : n < t) : E n t = 0 := by rw [← e, qm_expansion]; /-> ⊢ (if 0 + n < t then 0 else if 0 > 0 then (if t = 0 then 0 else h * qm_expansion (0 - 1) n (t - 1) h w u) + w * qm_expansion (0 - 1) n t h w u + ↑(t + 1) * qm_expansion (0 - 1) n (t + 1) h w u else if n > 0 then (if t = 0 then 0 else h * qm_expansion 0 (n - 1) (t - 1) h w u) + u * qm_expansion 0 (n - 1) t h w u + ↑(t + 1) * qm_expansion 0 (n - 1) (t + 1) h w u else 1) = 0 -/ simp [k]
  have o : E 0 0 = 1 := by rw [← e, qm_expansion]; /-> ⊢ (if 0 + 0 < 0 then 0 else if 0 > 0 then (if 0 = 0 then 0 else h * qm_expansion (0 - 1) 0 (0 - 1) h w u) + w * qm_expansion (0 - 1) 0 0 h w u + ↑(0 + 1) * qm_expansion (0 - 1) 0 (0 + 1) h w u else if 0 > 0 then (if 0 = 0 then 0 else h * qm_expansion 0 (0 - 1) (0 - 1) h w u) + u * qm_expansion 0 (0 - 1) 0 h w u + ↑(0 + 1) * qm_expansion 0 (0 - 1) (0 + 1) h w u else 1) = 1 -/ simp
  have r0 (n) : E (n + 1) 0 = u * E n 0 + E n 1 := by rw [← e, qm_expansion]; simp [e]
  have r1 (n t) : E (n + 1) (t + 1) = h * E n t + u * E n (t + 1) + (t + 1 + 1) * E n (t + 1 + 1) := by
    by_cases k : n < t
    --> k : n < t
    · simp (disch := omega) [z]
    --> k : ¬n < t
    rw [← e, qm_expansion]; simp [e, k]
  have c (n : ℕ) : ∀ t : ℕ, (t + 1) * E (n + 1) (t + 1) = (n + 1) * h * E n t := by
    induction n with
    --> ⊢ ∀ (t : ℕ), (↑t + 1) * E (0 + 1) (t + 1) = (↑0 + 1) * h * E 0 t
    | zero => intro t; rw [r1]; /-> t : ℕ  ⊢ (↑t + 1) * (h * E 0 t + u * E 0 (t + 1) + (↑t + 1 + 1) * E 0 (t + 1 + 1)) = (↑0 + 1) * h * E 0 t -/ cases t <;> simp (disch := omega) [z]
    | succ n ih =>
      --> ih : ∀ (t : ℕ), (↑t + 1) * E (n + 1) (t + 1) = (↑n + 1) * h * E n t
      --> ⊢ ∀ (t : ℕ), (↑t + 1) * E (n + 1 + 1) (t + 1) = (↑(n + 1) + 1) * h * E (n + 1) t
      intro t; rw [r1]
      --> t : ℕ
      --> ⊢ (↑t + 1) * (h * E (n + 1) t + u * E (n + 1) (t + 1) + (↑t + 1 + 1) * E (n + 1) (t + 1 + 1)) = (↑(n + 1) + 1) * h * E (n + 1) t
      have a := ih t; have b := ih (t + 1)
      --> a : (↑t + 1) * E (n + 1) (t + 1) = (↑n + 1) * h * E n t
      --> b : (↑(t + 1) + 1) * E (n + 1) (t + 1 + 1) = (↑n + 1) * h * E n (t + 1)
      rcases t with _ | t
      --> a : (↑0 + 1) * E (n + 1) (0 + 1) = (↑n + 1) * h * E n 0
      --> b : (↑(0 + 1) + 1) * E (n + 1) (0 + 1 + 1) = (↑n + 1) * h * E n (0 + 1)
      --> ⊢ (↑0 + 1) * (h * E (n + 1) 0 + u * E (n + 1) (0 + 1) + (↑0 + 1 + 1) * E (n + 1) (0 + 1 + 1)) = (↑(n + 1) + 1) * h * E (n + 1) 0
      · have d := r0 n; push_cast at a b ⊢; /-> d : E (n + 1) 0 = u * E n 0 + E n 1;  a : (0 + 1) * E (n + 1) 1 = (↑n + 1) * h * E n 0;  b : (1 + 1) * E (n + 1) 2 = (↑n + 1) * h * E n 1  ⊢ (0 + 1) * (h * E (n + 1) 0 + u * E (n + 1) 1 + (0 + 1 + 1) * E (n + 1) 2) = (↑n + 1 + 1) * h * E (n + 1) 0 -/ linear_combination u * a + b - (n + 1) * h * d
      --> a : (↑(t + 1) + 1) * E (n + 1) (t + 1 + 1) = (↑n + 1) * h * E n (t + 1)
      --> b : (↑(t + 1 + 1) + 1) * E (n + 1) (t + 1 + 1 + 1) = (↑n + 1) * h * E n (t + 1 + 1)
      --> ⊢ (↑(t + 1) + 1) * (h * E (n + 1) (t + 1) + u * E (n + 1) (t + 1 + 1) + (↑(t + 1) + 1 + 1) * E (n + 1) (t + 1 + 1 + 1)) = (↑(n + 1) + 1) * h * E (n + 1) (t + 1)
      · push_cast at a b ⊢; /-> a : (↑t + 1 + 1) * E (n + 1) (t + 1 + 1) = (↑n + 1) * h * E n (t + 1);  b : (↑t + 1 + 1 + 1) * E (n + 1) (t + 1 + 1 + 1) = (↑n + 1) * h * E n (t + 1 + 1)  ⊢ (↑t + 1 + 1) * (… + (↑t + 1 + 1 + 1) * E (n + 1) (t + 1 + 1 + 1)) = (↑n + 1 + 1) * h * E (n + 1) (t + 1) -/ linear_combination u * a + (t + 2) * b + h * ih t - (n + 1) * h * r1 n t
  rw [e]
  --> ⊢ E n 0 = exr n h u
  induction n using Nat.twoStepInduction with
  --> ⊢ E 0 0 = exr 0 h u
  | zero => rw [o, exr0]
  --> ⊢ E 1 0 = exr 1 h u
  | one => rw [r0, o, z 0 1 one_pos, exr1]; /-> ⊢ u * 1 + 0 = u -/ ring
  --> a : E n 0 = exr n h u;  b : E (n + 1) 0 = exr (n + 1) h u  ⊢ E (n + 2) 0 = exr (n + 2) h u
  | more n a b => rw [exr2, ← a, ← b, r0 (n + 1)]; /-> ⊢ u * E (n + 1) 0 + E (n + 1) 1 = u * E (n + 1) 0 + (↑n + 1) * h * E n 0 -/ simpa using c n 0
theorem tr_eq {a : ℝ} (h : 0 ≤ a) (C p q k l m) : qm_triple a C 0 (ra q) (nX (rA q) k) m (ra p) (nX (rA p) k) l =
    exp (-(a * ra q * (C - nX (rA q) k) ^ 2 + a * ra p * (C - nX (rA p) k) ^ 2 + ra q * ra p * (nX (rA q) k - nX (rA p) k) ^ 2) / (a + ra q + ra p)) * √(π / (a + ra q + ra p)) *
    ∑ n ∈ Finset.range (l + 1),  bc (rA p) (rA q) k l n * exq (m + n) (1 / (2 * (a + ra q + ra p))) ((wU p q k + 2 * a * (C - nX (rA q) k)) * (1 / (2 * (a + ra q + ra p)))) := by
  have := ra_pos p; have := ra_pos q
  --> this✝ : 0 < ra p;  this : 0 < ra q
  simp only [qm_triple, exq_eq, bc, wU]; congr 1; sc n hn; congr 2; field_simp; /-> n : ℕ;  hh✝ : n ∈ Finset.range (l + 1);  hn : n < l + 1  ⊢ a * C + ra q * nX (rA q) k + ra p * nX (rA p) k - nX (rA q) k * (a + ra q + ra p) = ra p * (nX (rA p) k - nX (rA q) k) + a * (C - nX (rA q) k) -/ ring
theorem tr_int {a : ℝ} (h : 0 ≤ a) (C : Space) (p q l m) : ∫ x, exp (-a * ‖x - C‖ ^ 2) * (gt3 p l x * gt3 q m x) =
    ∏ k : Fin 3, qm_triple a (C k) 0 (ra q) (nX (rA q) k) (m k) (ra p) (nX (rA p) k) (l k) := by
  have := ra_pos p; have := ra_pos q
  --> this✝ : 0 < ra p;  this : 0 < ra q
  simp only [← ctr_ap]
  --> ⊢ … = ∏ x, qm_triple a (C.ofLp x) 0 (ra q) ((ctr (rA q)).ofLp x) (m ↑x) (ra p) ((ctr (rA p)).ofLp x) (l ↑x)
  refine Eq.trans ?_ (gto_triple (l := fun _ => 0) (by positivity))
  --> ⊢ … = ∫ (x : Space), gto (ra p) (ctr (rA p)) (fun x => l ↑x) x * (gto a C (fun x => 0) x * gto (ra q) (ctr (rA q)) (fun x => m ↑x) x)
  ic x; simp only [gt3, gto, pow_zero, Finset.prod_const_one]; ring
theorem ov_eq (p q l m) : ∫ x, gt3 p l x * gt3 q m x = ∏ k ∈ Finset.range 3, ov1 p q k (l k) (m k) := by
  have e := tr_int le_rfl 0 p q l m
  --> e : ∫ (x : Space), rexp (-0 * ‖x - 0‖ ^ 2) * (gt3 p l x * gt3 q m x) = ∏ k, qm_triple 0 (WithLp.ofLp 0 k) 0 (ra q) (nX (rA q) ↑k) (m ↑k) (ra p) (nX (rA p) ↑k) (l ↑k)
  have := ra_pos p; have := ra_pos q
  --> this✝ : 0 < ra p;  this : 0 < ra q
  simp only [neg_zero, zero_mul, exp_zero, one_mul] at e
  --> e : ∫ (x : Space), gt3 p l x * gt3 q m x = ∏ x, qm_triple 0 (WithLp.ofLp 0 x) 0 (ra q) (nX (rA q) ↑x) (m ↑x) (ra p) (nX (rA p) ↑x) (l ↑x)
  rw [e, Finset.prod_range]; congr 1; ext k
  --> k : Fin 3
  --> ⊢ qm_triple 0 (WithLp.ofLp 0 k) 0 (ra q) (nX (rA q) ↑k) (m ↑k) (ra p) (nX (rA p) ↑k) (l ↑k) = ov1 p q (↑k) (l ↑k) (m ↑k)
  rw [tr_eq le_rfl]; simp only [ov1, zero_add, zero_mul, mul_zero, add_zero, wU]
  congr 1
  --> ⊢ rexp (-(ra q * ra p * (nX (rA q) ↑k - nX (rA p) ↑k) ^ 2) / (ra q + ra p)) * √(π / (ra q + ra p)) = rexp (-(ra q * ra p * (nX (rA p) ↑k - nX (rA q) ↑k) ^ 2) / (ra q + ra p)) * √(π / (ra q + ra p))
  · congr 2; /-> ⊢ … / (ra q + ra p) = … / (ra q + ra p) -/ ring
  --> ⊢ ∑ x ∈ Finset.range (l ↑k + 1), bc (rA p) (rA q) (↑k) (l ↑k) x * exq (m ↑k + x) (1 / (2 * (ra q + ra p))) (2 * ra p * (nX (rA p) ↑k - nX (rA q) ↑k) * (1 / (2 * (ra q + ra p)))) = ∑ n ∈ Finset.range (l ↑k + 1), bc (rA p) (rA q) (↑k) (l ↑k) n * exq (m ↑k + n) (1 / (2 * (ra q + ra p))) (ra p * (nX (rA p) ↑k - nX (rA q) ↑k) / (ra q + ra p))
  · sc n hn; congr 2; /-> n : ℕ;  hh✝ : n ∈ Finset.range (l ↑k + 1);  hn : n < l ↑k + 1  ⊢ … * (1 / (2 * (ra q + ra p))) = … / (ra q + ra p) -/ field_simp
theorem bS_eq (i j) : ∫ x, bf i x * bf j x = bS i j := ov_eq _ _ _ _
def GW (N : ℕ) (c a : ℕ → ℝ) (C : ℕ → ℕ → ℝ) (x : Space) : ℝ := ∑ w ∈ Finset.range (N),  c w * exp (-a w * ‖x - !₂[C w 0, C w 1, C w 2]‖ ^ 2)
theorem gs_t {a : ℝ} (h : 0 ≤ a) (C : Space) : Tempered fun x : Space => exp (-a * ‖x - C‖ ^ 2) := by
  rcases h.eq_or_lt with rfl | h
  · simp only [neg_zero, zero_mul]; fp
  · fp
theorem GW_t (N c) {a : ℕ → ℝ} (h : ∀ w, 0 ≤ a w) (C) : Tempered (GW N c a C) := by
  have k (F : ℕ → Space → ℝ) (h : ∀ w, Tempered (F w)) : Tempered fun x => ∑ w ∈ Finset.range (N),  c w * F w x := by fp
  exact k _ fun w => gs_t (h w) _
def slow (N : ℕ) (c a : ℕ → ℝ) (C : ℕ → ℕ → ℝ) (p q l m n : ℕ) : ℝ := ∑ w ∈ Finset.range (N), 
  let f := fun l k => wE l (1 / (2 * (a w + ra q + ra p))) (wU p q k) (2 * a w * (C w k - nX (rA q) k))
  f l 0 (f m 1 (f n 2 (wK p q (c w) (a w) (∑ k ∈ Finset.range (3),  (C w k - nX (rA p) k) ^ 2) (∑ k ∈ Finset.range (3),  (C w k - nX (rA q) k) ^ 2))))
theorem GW_int (N c) {a : ℕ → ℝ} (h : ∀ w, 0 ≤ a w) (C p q l m) : ∫ x, GW N c a C x * (gt3 p l x * gt3 q m x) =
    ∑ x ∈ Finset.range (l 0 + 1),  bc (rA p) (rA q) 0 (l 0) x * ∑ y ∈ Finset.range (l 1 + 1),  bc (rA p) (rA q) 1 (l 1) y * ∑ z ∈ Finset.range (l 2 + 1),  bc (rA p) (rA q) 2 (l 2) z * slow N c a C p q (m 0 + x) (m 1 + y) (m 2 + z) := by
  have i (F : Space → ℝ) (h : Tempered F) : Integrable fun x => F x * (gt3 p l x * gt3 q m x) := by fp
  have s (n) (b : ℕ → ℝ) (f : ℕ → ℕ → ℝ) : (∑ x ∈ Finset.range (n),  b x * ∑ w ∈ Finset.range (N),  f x w) = ∑ w ∈ Finset.range (N),  ∑ x ∈ Finset.range (n),  b x * f x w := by
    simp only [Finset.mul_sum]; /-> ⊢ ∑ x ∈ Finset.range n, ∑ i ∈ Finset.range N, b x * f x i = … -/ exact Finset.sum_comm
  have e (n h x y z) : wE n h x y z = exq n h ((x + y) * h) * z := by unfold wE; /-> ⊢ (if n = 0 then z else exq n h ((x + y) * h) * z) = exq n h ((x + y) * h) * z -/ split_ifs with k <;> simp [exq, k]
  simp only [GW, Finset.sum_mul, mul_assoc (c _), slow, s]
  rw [integral_finsetSum _ fun w _ => (i _ (gs_t (h w) _)).const_mul _]
  sc w hw
  --> w : ℕ;  hh✝ : w ∈ Finset.range N;  hw : w < N  ⊢ (long)
  have v (k : Fin 3) : ![C w 0, C w 1, C w 2] k = C w k := by fin_cases k <;> rfl
  rw [integral_const_mul, tr_int (h w)]
  simp only [v, tr_eq (h w), e]
  simp only [Fin.prod_univ_three, Fin.val_zero, Fin.val_one, Fin.val_two]
  have k (c x y z s A B D t : ℝ) (h : t = x + y + z) : c * (exp x * s * A * (exp y * s * B) * (exp z * s * D)) = A * (B * (D * (c * exp t * s ^ 3))) := by
    rw [h, exp_add, exp_add]; /-> ⊢ … = A * (B * (D * (c * (rexp x * rexp y * rexp z) * s ^ 3))) -/ ring
  have z (n m o) (a b c d e f : ℕ → ℝ) (t : ℝ) : (∑ x ∈ Finset.range (n),  a x * ∑ y ∈ Finset.range (m),  b y * ∑ z ∈ Finset.range (o),  c z * (d x * (e y * (f z * t)))) = (∑ x ∈ Finset.range (n),  a x * d x) * ((∑ x ∈ Finset.range (m),  b x * e x) * ((∑ x ∈ Finset.range (o),  c x * f x) * t)) := by
    simp only [Finset.sum_mul]; simp only [Finset.mul_sum]; /-> ⊢ ∑ x ∈ Finset.range n, ∑ x_1 ∈ Finset.range m, ∑ i ∈ Finset.range o, a x * (b x_1 * (c i * (d x * (e x_1 * (f i * t))))) = ∑ x ∈ Finset.range n, ∑ x_1 ∈ Finset.range m, ∑ i ∈ Finset.range o, a x * d x * (b x_1 * e x_1 * (c i * f i * t)) -/ sr
  rw [z]
  apply k; simp only [nD, S3]; ring

end W
end
end

-- Module Ra
section
noncomputable section
namespace W
open QM Numerics Real Filter Topology
set_option maxHeartbeats 1000000
open Set
theorem bes {H : Type} [NormedAddCommGroup H] [InnerProductSpace ℝ H] {n : ℕ} (k : ℕ → H) (p : H) {w : ℕ → ℝ} {t : ℝ} (ht : 0 < t)
    (h : psd n fun i j => (if i = j then t / w i else 0) - inner ℝ (k i) (k j)) :
    (∑ i ∈ Finset.range (n),  w i * inner ℝ (k i) p ^ 2) ≤ t * inner ℝ p p := by
  set c := fun i => w i * inner ℝ (k i) p with hc
  set z := ∑ i ∈ Finset.range (n),  c i • k i with hz
  have a : inner ℝ z p = ∑ i ∈ Finset.range (n),  w i * inner ℝ (k i) p ^ 2 := by
    simp only [hz, sum_inner, real_inner_smul_left, hc]; /-> ⊢ ∑ x ∈ Finset.range n, w x * inner ℝ (k x) p * inner ℝ (k x) p = … -/ sr
  have b : inner ℝ z z = ∑ i ∈ Finset.range (n), ∑ j ∈ Finset.range (n),  c i * inner ℝ (k i) (k j) * c j := by
    rw [hz, sum_inner]; simp only [inner_sum, real_inner_smul_left, real_inner_smul_right]; /-> ⊢ ∑ x ∈ Finset.range n, ∑ x_1 ∈ Finset.range n, c x_1 * (c x * inner ℝ (k x) (k x_1)) = … -/ sr
  have d : (∑ i ∈ Finset.range (n), ∑ j ∈ Finset.range (n),  c i * (if i = j then t / w i else 0) * c j) = t * inner ℝ z p := by
    rw [a, Finset.mul_sum]; sc i hi
    --> i : ℕ;  hh✝ : i ∈ Finset.range n;  hi : i < n
    --> ⊢ ∑ j ∈ Finset.range n, (c i * if i = j then t / w i else 0) * c j = t * (w i * inner ℝ (k i) p ^ 2)
    by_cases e : w i = 0
    --> e : w i = 0
    · simp [hc, e]
    --> e : ¬w i = 0
    simp [hi, hc]; /-> ⊢ w i * inner ℝ (k i) p * (t / w i) * (w i * inner ℝ (k i) p) = t * (w i * inner ℝ (k i) p ^ 2) -/ field_simp
  have e := h c
  simp only [mul_sub, sub_mul, Finset.sum_sub_distrib] at e
  --> e : 0 ≤ ∑ x ∈ Finset.range n, ∑ x_1 ∈ Finset.range n, (c x * if x = x_1 then t / w x else 0) * c x_1 - ∑ x ∈ Finset.range n, ∑ x_1 ∈ Finset.range n, c x * inner ℝ (k x) (k x_1) * c x_1
  rw [d, ← b] at e
  --> e : 0 ≤ t * inner ℝ z p - inner ℝ z z
  have f := real_inner_self_nonneg (x := z - t • p)
  --> f : 0 ≤ inner ℝ (z - t • p) (z - t • p)
  simp only [inner_sub_left, inner_sub_right, real_inner_smul_left, real_inner_smul_right, real_inner_comm z p] at f
  --> f : 0 ≤ inner ℝ z z - t * inner ℝ z p - (t * inner ℝ z p - t * (t * inner ℝ p p))
  rw [← a]; apply le_of_mul_le_mul_left _ ht; /-> ⊢ t * inner ℝ z p ≤ t * (t * inner ℝ p p) -/ linarith
abbrev mu : Measure ℝ := volume.restrict (Ioi 0)
theorem ipL {f g : ℝ → ℝ} (a : MemLp f 2 mu) (b : MemLp g 2 mu) : inner ℝ (a.toLp f) (b.toLp g) = ∫ t in Ioi 0, f t * g t := by
  rw [L2.inner_def]; apply integral_congr_ae
  --> ⊢ (fun a_1 => inner ℝ (↑↑(MemLp.toLp f a) a_1) (↑↑(MemLp.toLp g b) a_1)) =ᵐ[mu] fun a => f a * g a
  filter_upwards [a.coeFn_toLp, b.coeFn_toLp] with x u v
  --> x : ℝ;  u : ↑↑(MemLp.toLp f a) x = f x;  v : ↑↑(MemLp.toLp g b) x = g x
  --> ⊢ inner ℝ (↑↑(MemLp.toLp f a) x) (↑↑(MemLp.toLp g b) x) = f x * g x
  rw [u, v]; /-> ⊢ inner ℝ (f x) (g x) = f x * g x -/ simp [mul_comm]
theorem mom1 (l : ℕ) (a r : ℝ) : ∫ t in (0:ℝ)..r, t ^ l * (t ^ l * exp (-a * t ^ 2)) = mo1 l a r := by
  have := intervalIntegral.smul_integral_comp_mul_left (a := 0) (b := 1) (fun t : ℝ => t ^ l * (t ^ l * exp (-a * t ^ 2))) r
  --> this : r • ∫ (x : ℝ) in 0..1, (r * x) ^ l * ((r * x) ^ l * rexp (-a * (r * x) ^ 2)) = ∫ (x : ℝ) in r * 0..r * 1, x ^ l * (x ^ l * rexp (-a * x ^ 2))
  simp only [mul_zero, mul_one, smul_eq_mul] at this
  --> this : r * … = ∫ (x : ℝ) in 0..r, x ^ l * (x ^ l * rexp (-a * x ^ 2))
  rw [← this, mo1, boys, ← intervalIntegral.integral_const_mul, ← intervalIntegral.integral_const_mul]
  --> ⊢ ∫ (x : ℝ) in 0..1, r * ((r * x) ^ l * ((r * x) ^ l * rexp (-a * (r * x) ^ 2))) = ∫ (x : ℝ) in 0..1, r ^ (2 * l + 1) * (x ^ (2 * l) * rexp (-(a * r ^ 2) * x ^ 2))
  congr 1; ext t; /-> t : ℝ  ⊢ r * ((r * t) ^ l * ((r * t) ^ l * rexp (-a * (r * t) ^ 2))) = r ^ (2 * l + 1) * (t ^ (2 * l) * rexp (-(a * r ^ 2) * t ^ 2)) -/ ring_nf
theorem mom2 (l : ℕ) {a : ℝ} (h : 0 < a) : ∫ t in Ioi (0:ℝ), t ^ (2 * l) * exp (-a * t ^ 2) = mo2 l a := by
  have := integral_rpow_mul_exp_neg_mul_rpow (p := 2) (q := (2 * l : ℕ)) two_pos (lt_of_lt_of_le (by norm_num) (Nat.cast_nonneg _)) h
  --> this : ∫ (x : ℝ) in Ioi 0, x ^ ↑(2 * l) * rexp (-a * x ^ 2) = a ^ (-(↑(2 * l) + 1) / 2) * (1 / 2) * Gamma ((↑(2 * l) + 1) / 2)
  simp only [rpow_natCast, rpow_two] at this
  --> this : ∫ (x : ℝ) in Ioi 0, x ^ (2 * l) * rexp (-a * x ^ 2) = …
  have g (l : ℕ) : Gamma (l + 1 / 2) = √π * ∏ i ∈ Finset.range l, ((i : ℝ) + 1 / 2) := by
    induction l with
    --> this : ∫ (x : ℝ) in Ioi 0, x ^ (2 * l) * rexp (-a * x ^ 2) = a ^ (-(↑(2 * l) + 1) / 2) * (1 / 2) * Gamma ((↑(2 * l) + 1) / 2)
    --> ⊢ Gamma (↑0 + 1 / 2) = √π * ∏ i ∈ Finset.range 0, (↑i + 1 / 2)
    | zero => simpa using Gamma_one_half_eq
    --> ih : Gamma (↑l + 1 / 2) = √π * ∏ i ∈ Finset.range l, (↑i + 1 / 2)
    --> ⊢ Gamma (↑(l + 1) + 1 / 2) = √π * ∏ i ∈ Finset.range (l + 1), (↑i + 1 / 2)
    | succ l ih => rw [Nat.cast_succ, add_right_comm, Gamma_add_one (by positivity), ih, Finset.prod_range_succ]; /-> ⊢ (↑l + 1 / 2) * (√π * ∏ i ∈ Finset.range l, (↑i + 1 / 2)) = √π * ((∏ x ∈ Finset.range l, (↑x + 1 / 2)) * (↑l + 1 / 2)) -/ ring
  rw [this, neg_div, show (((2 * l : ℕ) : ℝ) + 1) / 2 = l + 1 / 2 by push_cast; ring, g, rpow_neg h.le, rpow_add h, rpow_natCast, ← sqrt_eq_rpow, mo2]
  --> ⊢ (a ^ l * √a)⁻¹ * (1 / 2) * (√π * ∏ i ∈ Finset.range l, (↑i + 1 / 2)) = (√π * ∏ i ∈ Finset.range l, (↑i + 1 / 2)) / (2 * a ^ l * √a)
  ring
theorem cs1 {f : ℝ → ℝ} (hf : Continuous f) {a b : ℝ} (h : a ≤ b) : (∫ t in a..b, f t) ^ 2 ≤ (b - a) * ∫ t in a..b, f t ^ 2 := by
  have := cauchy_schwarz (μ := volume.restrict (Ioc a b)) (f := fun _ => 1) (g := f) (memLp_const _)
    ((memLp_two_iff_integrable_sq hf.aestronglyMeasurable).2 (hf.pow 2).integrableOn_Ioc)
  simpa [intervalIntegral.integral_of_le h, h] using this
structure RC (V : ℝ → ℝ) (θ : ℝ) (l m : ℕ) (a : ℕ → ℝ) where
  n : ℕ
  (g v w : ℕ → ℝ)
  β : ℕ → ℕ → ℝ
  t : ℝ
  t0 : 0 < t
  t1 : 0 ≤ θ / 2 - 1.06 * t
  g0 : g 0 = 0
  gm : Monotone g
  ap : ∀ j, 0 < a j
  cell : ∀ i < n, 0 ≤ v i ∧ 0 ≤ w i ∧ (i = 0 ∨ (g (i + 1) - g i) * v i ≤ w i * (g i ^ l) ^ 2) ∧ 21 * v i * (g (i + 1) - g i) ^ 2 ≤ θ / 2 - 1.06 * t
  pot : ∀ i < n, ∀ r, g i < r → r ≤ g (i + 1) → -v i ≤ V r
  far : ∀ r, g n < r → 0 ≤ V r
  ps : psd n fun i j => (if i = j then t / w i else 0) - (min (g i) (g j) ^ (2 * l + 1) / (2 * l + 1) -
    ∑ k ∈ Finset.range (m),  (β j k * mo1 l (a k) (g i) + β i k * (mo1 l (a k) (g j) - ∑ o ∈ Finset.range (m),  β j o * mo2 l (a k + a o))))
theorem radial {V θ l m a} (C : RC V θ l m a) (hV : Continuous V) : ∃ Φ : (ℕ → ℝ) → ℝ, Continuous Φ ∧ (∀ c, (∀ j < m, c j = 0) → Φ c = 0) ∧
    ∀ R, Test R → 0 ≤ radialEnergy (fun _ => θ) V l R + Φ fun j => ∫ r in Ioi 0, r ^ 2 * (r ^ l * exp (-a j * r ^ 2) * R r) := by
  obtain ⟨n, g, v, w, β, t, t0, t1, g0, gm, ap, cell, pot, far, ps⟩ := C
  --> n : ℕ;  g v w : ℕ → ℝ;  β : ℕ → ℕ → ℝ;  t : ℝ;  t0 : 0 < t;  t1 : 0 ≤ θ / 2 - 1.06 * t;  g0 : g 0 = 0
  --> gm : Monotone g;  ap : ∀ (j : ℕ), 0 < a j
  --> cell : ∀ i < n, 0 ≤ v i ∧ 0 ≤ w i ∧ (i = 0 ∨ (g (i + 1) - g i) * v i ≤ w i * (g i ^ l) ^ 2) ∧ 21 * v i * (g (i + 1) - g i) ^ 2 ≤ θ / 2 - 1.06 * t
  --> pot : ∀ i < n, ∀ (r : ℝ), g i < r → r ≤ g (i + 1) → -v i ≤ V r;  far : ∀ (r : ℝ), g n < r → 0 ≤ V r
  --> ps : psd n fun i j => (if i = j then t / w i else 0) - (min (g i) (g j) ^ (2 * l + 1) / (2 * ↑l + 1) - ∑ k ∈ Finset.range m, (β j k * mo1 l (a k) (g i) + β i k * (mo1 l (a k) (g j) - ∑ o ∈ Finset.range m, β j o * mo2 l (a k + a o))))
  refine ⟨fun c => 112 * ∑ i ∈ Finset.range (n),  w i * (∑ j ∈ Finset.range (m),  β i j * (2 * a j * c j)) ^ 2, by fp, fun c h => ?_, fun R hR => ?_⟩
  --> c : ℕ → ℝ;  h : ∀ j < m, c j = 0
  --> ⊢ (fun c => 112 * ∑ i ∈ Finset.range n, w i * (∑ j ∈ Finset.range m, β i j * (2 * a j * c j)) ^ 2) c = 0
  · have this (i : ℕ) : (∑ j ∈ Finset.range (m),  β i j * (2 * a j * c j)) = 0 := Finset.sum_eq_zero fun j hj => by simp [h j (by simpa using hj)]
    simp [this]
  --> R : ℝ → ℝ;  hR : Test R
  --> ⊢ 0 ≤ radialEnergy (fun x => θ) V l R + (fun c => 112 * ∑ i ∈ Finset.range n, w i * (∑ j ∈ Finset.range m, β i j * (2 * a j * c j)) ^ 2) …
  have gp (i) : 0 ≤ g i := g0 ▸ gm (Nat.zero_le i)
  have cR := hR.smooth.continuous
  --> cR : Continuous R
  have cD := hR.smooth.continuous_deriv (by simp)
  --> cD : Continuous (deriv R)
  have dR (r) : HasDerivAt R (deriv R r) r := (hR.smooth.differentiable (by simp) r).hasDerivAt
  have cp (f : ℝ → ℝ) (z : ∀ r, R r = 0 → deriv R r = 0 → f r = 0) : HasCompactSupport f := by
    have a := hR.compact; have b := a.deriv
    --> ap : ∀ (j : ℕ), 0 < a✝ j
    --> ps : psd n fun i j => (if i = j then t / w i else 0) - (… - ∑ k ∈ Finset.range m, (β j k * mo1 l (a✝ k) (g i) + β i k * (mo1 l (a✝ k) (g j) - ∑ o ∈ Finset.range m, β j o * mo2 l (a✝ k + a✝ o))))
    --> a : HasCompactSupport R;  b : HasCompactSupport (deriv R)
    rw [hasCompactSupport_iff_eventuallyEq] at *
    --> a : R =ᶠ[coclosedCompact ℝ] 0;  b : deriv R =ᶠ[coclosedCompact ℝ] 0  ⊢ f =ᶠ[coclosedCompact ℝ] 0
    filter_upwards [a, b] with r a b using z r a b
  have I (f : ℝ → ℝ) (c : Continuous f) (z : ∀ r, R r = 0 → deriv R r = 0 → f r = 0) {s} : IntegrableOn f s :=
    (c.integrable_of_hasCompactSupport (cp f z)).integrableOn
  have FT (F f h : ℝ → ℝ) (d : ∀ r, HasDerivAt F (f r - h r) r) (c : Continuous f) (c' : Continuous h) (F0 : F 0 = 0)
      (z : ∀ r, R r = 0 → deriv R r = 0 → F r = 0 ∧ f r = 0 ∧ h r = 0) : ∫ r in Ioi 0, f r = ∫ r in Ioi 0, h r := by
    have i := @I f c (fun r a b => (z r a b).2.1) (Ioi 0)
    --> i : IntegrableOn f (Ioi 0) volume
    have j := @I h c' (fun r a b => (z r a b).2.2) (Ioi 0)
    --> j : IntegrableOn h (Ioi 0) volume
    have := integral_Ioi_of_hasDerivAt_of_tendsto' (fun r _ => d r) (i.sub j) ((cp F fun r a b => (z r a b).1).is_zero_at_infty.mono_left atTop_le_cocompact)
    --> this : ∫ (x : ℝ) in Ioi 0, f x - h x = 0 - F 0
    rw [integral_sub i j, F0] at this; /-> this : (∫ (a : ℝ) in Ioi 0, f a) - ∫ (a : ℝ) in Ioi 0, h a = 0 - 0 -/ linarith
  obtain ⟨p, hp⟩ : ∃ p : ℝ → ℝ, p = fun r => r * deriv R r + (l + 1) * R r := ⟨_, rfl⟩
  have cP : Continuous p := by rw [hp]; /-> ⊢ Continuous fun r => r * deriv R r + (↑l + 1) * R r -/ fp
  let y := fun r => r ^ (l + 1) * R r
  have dy (r) : HasDerivAt y (r ^ l * p r) r := ((hasDerivAt_pow (l + 1) r).mul (dR r)).congr_deriv (by simp [hp]; /-> r : ℝ  ⊢ (↑l + 1) * r ^ l * R r + r ^ (l + 1) * deriv R r = r ^ l * (r * deriv R r + (↑l + 1) * R r) -/ ring)
  have y0 : y 0 = 0 := by simp [y]
  have iy (a b) : ∫ r in a..b, r ^ l * p r = y b - y a :=
    intervalIntegral.integral_eq_sub_of_hasDerivAt (fun r _ => dy r) (Continuous.intervalIntegrable (by fp) _ _)
  have iP {s} : IntegrableOn (fun r => p r ^ 2) s := I _ (by fp) (by intro r a b; /-> ap : ∀ (j : ℕ), 0 < a✝ j;  ps : psd n fun i j => (if i = j then t / w i else 0) - (… - ∑ k ∈ Finset.range m, (β j k * mo1 l (a✝ k) (g i) + β i k * (mo1 l (a✝ k) (g j) - ∑ o ∈ Finset.range m, β j o * mo2 l (a✝ k + a✝ o))));  s : Set ℝ;  r : ℝ;  a : R r = 0;  b : deriv R r = 0  ⊢ p r ^ 2 = 0 -/ simp [hp, a, b])
  have iV {s} : IntegrableOn (fun r => r ^ 2 * V r * R r ^ 2) s := I _ (by fp) (by intro r a b; /-> ap : ∀ (j : ℕ), 0 < a✝ j;  ps : psd n fun i j => (if i = j then t / w i else 0) - (… - ∑ k ∈ Finset.range m, (β j k * mo1 l (a✝ k) (g i) + β i k * (mo1 l (a✝ k) (g j) - ∑ o ∈ Finset.range m, β j o * mo2 l (a✝ k + a✝ o))));  s : Set ℝ;  r : ℝ;  a : R r = 0;  b : deriv R r = 0  ⊢ r ^ 2 * V r * R r ^ 2 = 0 -/ simp [a])
  have en : radialEnergy (fun _ => θ) V l R = θ / 2 * (∫ r in Ioi 0, p r ^ 2) + ∫ r in Ioi 0, r ^ 2 * V r * R r ^ 2 := by
    rw [← integral_const_mul, ← integral_add (iP.const_mul _) iV]
    --> ⊢ radialEnergy (fun x => θ) V l R = ∫ (a : ℝ) in Ioi 0, θ / 2 * p a ^ 2 + a ^ 2 * V a * R a ^ 2
    refine FT (fun r => -θ / 2 * (l + 1) * (r * (R r * R r))) _ _ (fun r => ?_) (by fp) (by fp) (by simp) (by intro r a b; simp [hp, a, b])
    --> r : ℝ
    --> ⊢ HasDerivAt (fun r => -θ / 2 * (↑l + 1) * (r * (R r * R r))) ((fun x => θ) r * ((r ^ 2 * deriv R r ^ 2 + ↑l * (↑l + 1) * R r ^ 2) / 2) + r ^ 2 * V r * R r ^ 2 - (θ / 2 * p r ^ 2 + r ^ 2 * V r * R r ^ 2)) r
    exact (((hasDerivAt_id r).mul ((dR r).mul (dR r))).const_mul _).congr_deriv (by simp [hp]; /-> ⊢ -θ / 2 * (↑l + 1) * (R r * R r + r * (deriv R r * R r + R r * deriv R r)) = θ * … - θ / 2 * (r * deriv R r + (↑l + 1) * R r) ^ 2 -/ ring)
  --> en : radialEnergy (fun x => θ) V l R = (θ / 2 * ∫ (r : ℝ) in Ioi 0, p r ^ 2) + ∫ (r : ℝ) in Ioi 0, r ^ 2 * V r * R r ^ 2
  have mp : MemLp p 2 mu := (memLp_two_iff_integrable_sq cP.aestronglyMeasurable).2 iP
  have ee (j k) (r : ℝ) : r ^ l * exp (-a j * r ^ 2) * (r ^ l * exp (-a k * r ^ 2)) = r ^ (2 * l) * exp (-(a j + a k) * r ^ 2) := by
    rw [neg_add, add_mul, exp_add]; /-> ⊢ … = r ^ (2 * l) * (rexp (-a j * r ^ 2) * rexp (-a k * r ^ 2)) -/ ring
  have mf (j) : MemLp (fun r => r ^ l * exp (-a j * r ^ 2)) 2 mu := by
    refine (memLp_two_iff_integrable_sq (Continuous.aestronglyMeasurable (by fp))).2 ?_
    --> ⊢ Integrable (fun x => (x ^ l * rexp (-a j * x ^ 2)) ^ 2) mu
    have := integrableOn_rpow_mul_exp_neg_mul_sq (add_pos (ap j) (ap j)) (s := (2 * l : ℕ)) (lt_of_lt_of_le (by norm_num) (Nat.cast_nonneg _))
    --> this : IntegrableOn (fun x => x ^ ↑(2 * l) * rexp (-(a j + a j) * x ^ 2)) (Ioi 0) volume
    simp only [rpow_natCast, ← ee, ← sq] at this; /-> this : IntegrableOn (fun x => (x ^ l * rexp (-a j * x ^ 2)) ^ 2) (Ioi 0) volume -/ exact this
  have mk (i) : MemLp ((Iic (g i)).indicator fun r : ℝ => r ^ l) 2 mu := by
    rw [memLp_indicator_iff_restrict measurableSet_Iic, Measure.restrict_restrict measurableSet_Iic, Iic_inter_Ioi]
    --> ⊢ MemLp (fun r => r ^ l) 2 (volume.restrict (Ioc 0 (g i)))
    exact (memLp_two_iff_integrable_sq (Continuous.aestronglyMeasurable (by fp))).2 (Continuous.integrableOn_Ioc (by fp))
  have ik (x : ℝ) (hx : 0 ≤ x) (f h : ℝ → ℝ) : ∫ r in Ioi 0, (Iic x).indicator f r * h r = ∫ r in (0:ℝ)..x, f r * h r := by
    simp only [← indicator_mul_left]
    --> ⊢ ∫ (r : ℝ) in Ioi 0, (Iic x).indicator (fun j => f j * h j) r = ∫ (r : ℝ) in 0..x, f r * h r
    rw [setIntegral_indicator measurableSet_Iic, Ioi_inter_Iic, intervalIntegral.integral_of_le hx]
  obtain ⟨K, hK⟩ : ∃ K : ℕ → Lp ℝ 2 mu, ∀ i, K i = (mk i).toLp _ := ⟨_, fun _ => rfl⟩
  --> K : ℕ → ↥(Lp ℝ 2 mu);  hK : ∀ (i : ℕ), K i = MemLp.toLp ((Iic (g i)).indicator fun r => r ^ l) ⋯
  obtain ⟨F, hF⟩ : ∃ K : ℕ → Lp ℝ 2 mu, ∀ i, K i = (mf i).toLp _ := ⟨_, fun _ => rfl⟩
  --> F : ℕ → ↥(Lp ℝ 2 mu);  hF : ∀ (i : ℕ), F i = MemLp.toLp (fun r => r ^ l * rexp (-a i * r ^ 2)) ⋯
  have KF (i j) : inner ℝ (K i) (F j) = mo1 l (a j) (g i) := by rw [hK, hF, ipL, ik _ (gp i), mom1]
  have FK (i j) : inner ℝ (F j) (K i) = mo1 l (a j) (g i) := by rw [real_inner_comm, KF]
  have FF (i j) : inner ℝ (F i) (F j) = mo2 l (a i + a j) := by
    rw [hF, hF, ipL]; simp only [ee]; /-> ⊢ ∫ (t : ℝ) in Ioi 0, t ^ (2 * l) * rexp (-(a i + a j) * t ^ 2) = mo2 l (a i + a j) -/ exact mom2 l (add_pos (ap i) (ap j))
  have KK (i j) : inner ℝ (K i) (K j) = min (g i) (g j) ^ (2 * l + 1) / (2 * l + 1) := by
    rw [hK, hK, ipL]
    --> ⊢ ∫ (t : ℝ) in Ioi 0, (Iic (g i)).indicator (fun r => r ^ l) t * (Iic (g j)).indicator (fun r => r ^ l) t = …
    refine Eq.trans ?_ ((ik _ (le_min (gp i) (gp j)) (fun r => r ^ (2 * l)) (fun _ => 1)).trans (by simp))
    --> ⊢ … = ∫ (r : ℝ) in Ioi 0, (Iic (min (g i) (g j))).indicator (fun r => r ^ (2 * l)) r * 1
    ic r; by_cases a : r ≤ g i <;> by_cases b : r ≤ g j <;> simp [indicator, a, b]; ring
  have KP (i) : inner ℝ (K i) (mp.toLp _) = y (g i) := by rw [hK, ipL, ik _ (gp i), iy, y0, sub_zero]
  --> KP : ∀ (i : ℕ), inner ℝ (K i) (MemLp.toLp p mp) = y (g i)
  have FP (j) : 2 * a j * (∫ r in Ioi 0, r ^ 2 * (r ^ l * exp (-a j * r ^ 2) * R r)) = inner ℝ (F j) (mp.toLp _) := by
    rw [hF, ipL, ← integral_const_mul]; symm
    --> ⊢ ∫ (t : ℝ) in Ioi 0, t ^ l * rexp (-a j * t ^ 2) * p t = ∫ (a_1 : ℝ) in Ioi 0, 2 * a j * (a_1 ^ 2 * (a_1 ^ l * rexp (-a j * a_1 ^ 2) * R a_1))
    refine FT (fun r => y r * exp (-a j * r ^ 2)) _ _ (fun r => ?_) (by fp) (by fp) (by simp [y0]) (by intro r a b; simp [hp, a, b, y])
    --> r : ℝ
    --> ⊢ HasDerivAt (fun r => y r * rexp (-a j * r ^ 2)) (r ^ l * rexp (-a j * r ^ 2) * p r - 2 * a j * (r ^ 2 * (r ^ l * rexp (-a j * r ^ 2) * R r))) r
    exact ((dy r).mul ((hasDerivAt_pow 2 r).const_mul (-a j)).exp).congr_deriv (by simp [y]; /-> ⊢ r ^ l * p r * rexp (-(a j * r ^ 2)) + -(r ^ (l + 1) * R r * (rexp (-(a j * r ^ 2)) * (a j * (2 * r)))) = r ^ l * rexp (-(a j * r ^ 2)) * p r - 2 * a j * (r ^ 2 * (r ^ l * rexp (-(a j * r ^ 2)) * R r)) -/ ring)
  --> FP : ∀ (j : ℕ), 2 * a j * ∫ (r : ℝ) in Ioi 0, r ^ 2 * (r ^ l * rexp (-a j * r ^ 2) * R r) = inner ℝ (F j) (MemLp.toLp p mp)
  have B := bes (n := n) (w := w) (fun i => K i - ∑ j ∈ Finset.range (m),  β i j • F j) (mp.toLp _) t0 (psd_congr ps (by
    --> ⊢ ∀ i < n, ∀ j < n, (if i = j then t / w i else 0) - (min (g i) (g j) ^ (2 * l + 1) / (2 * ↑l + 1) - ∑ k ∈ Finset.range m, (β j k * mo1 l (a k) (g i) + β i k * (mo1 l (a k) (g j) - ∑ o ∈ Finset.range m, β j o * mo2 l (a k + a o)))) = (if i = j then t / w i else 0) - inner ℝ (K i - ∑ j ∈ Finset.range m, β i j • F j) (K j - ∑ j_1 ∈ Finset.range m, β j j_1 • F j_1)
    intro i _ j _; congr 1
    --> i : ℕ;  a✝¹ : i < n;  j : ℕ;  a✝ : j < n
    --> ⊢ min (g i) (g j) ^ (2 * l + 1) / (2 * ↑l + 1) - ∑ k ∈ Finset.range m, (β j k * mo1 l (a k) (g i) + β i k * (mo1 l (a k) (g j) - ∑ o ∈ Finset.range m, β j o * mo2 l (a k + a o))) = inner ℝ (K i - ∑ j ∈ Finset.range m, β i j • F j) (K j - ∑ j_1 ∈ Finset.range m, β j j_1 • F j_1)
    rw [inner_sub_left, sum_inner]; simp only [real_inner_smul_left]
    --> ⊢ … = inner ℝ (K i) … - ∑ x ∈ Finset.range m, β i x * inner ℝ (F x) (K j - ∑ j_1 ∈ Finset.range m, β j j_1 • F j_1)
    simp only [inner_sub_right, inner_sum, real_inner_smul_right, KK, KF, FK, FF, Finset.sum_add_distrib]; /-> ⊢ … - (∑ x ∈ Finset.range m, β j x * mo1 l (a x) (g i) + ∑ x ∈ Finset.range m, β i x * (mo1 l (a x) (g j) - ∑ o ∈ Finset.range m, β j o * mo2 l (a x + a o))) = min (g i) (g j) ^ (2 * l + 1) / (2 * ↑l + 1) - ∑ x ∈ Finset.range m, β j x * mo1 l (a x) (g i) - ∑ x ∈ Finset.range m, β i x * (mo1 l (a x) (g j) - ∑ x_1 ∈ Finset.range m, β j x_1 * mo2 l (a x + a x_1)) -/ ring))
  --> B : ∑ i ∈ Finset.range n, w i * inner ℝ (K i - ∑ j ∈ Finset.range m, β i j • F j) (MemLp.toLp p mp) ^ 2 ≤ t * inner ℝ (MemLp.toLp p mp) (MemLp.toLp p mp)
  rw [ipL] at B
  --> B : … ≤ t * ∫ (t : ℝ) in Ioi 0, p t * p t
  simp only [inner_sub_left, sum_inner, real_inner_smul_left, KP, ← sq] at B
  --> B : ∑ x ∈ Finset.range n, w x * (y (g x) - ∑ x_1 ∈ Finset.range m, β x x_1 * inner ℝ (F x_1) (MemLp.toLp p mp)) ^ 2 ≤ t * ∫ (t : ℝ) in Ioi 0, p t ^ 2
  simp only [FP, en]
  --> ⊢ 0 ≤ ((θ / 2 * ∫ (r : ℝ) in Ioi 0, p r ^ 2) + ∫ (r : ℝ) in Ioi 0, r ^ 2 * V r * R r ^ 2) + 112 * ∑ x ∈ Finset.range n, w x * (∑ x_1 ∈ Finset.range m, β x x_1 * inner ℝ (F x_1) (MemLp.toLp p mp)) ^ 2
  obtain ⟨d, hd⟩ : ∃ d : ℕ → ℝ, ∀ i, (∑ j ∈ Finset.range (m),  β i j * inner ℝ (F j) (mp.toLp _)) = d i := ⟨_, fun _ => rfl⟩
  --> d : ℕ → ℝ;  hd : ∀ (i : ℕ), ∑ j ∈ Finset.range m, β i j * inner ℝ (F j) (MemLp.toLp p mp) = d i
  simp only [hd] at B ⊢
  --> B : ∑ x ∈ Finset.range n, w x * (y (g x) - d x) ^ 2 ≤ t * ∫ (t : ℝ) in Ioi 0, p t ^ 2
  --> ⊢ 0 ≤ … + 112 * ∑ x ∈ Finset.range n, w x * d x ^ 2
  generalize hs : θ / 2 - 1.06 * t = s at *
  --> s : ℝ;  hs : θ / 2 - 1.06 * t = s;  t1 : 0 ≤ s
  --> cell : ∀ i < n, 0 ≤ v i ∧ 0 ≤ w i ∧ … ∧ 21 * v i * (g (i + 1) - g i) ^ 2 ≤ s
  have CE (i) (hi : i < n) : 0 ≤ 1.06 * (w i * (y (g i) - d i) ^ 2) + 112 * (w i * d i ^ 2) + s * (∫ r in g i..g (i + 1), p r ^ 2) + ∫ r in g i..g (i + 1), r ^ 2 * V r * R r ^ 2 := by
    obtain ⟨v0, w0, vw, vs⟩ := cell i hi
    --> v0 : 0 ≤ v i;  w0 : 0 ≤ w i;  vw : i = 0 ∨ (g (i + 1) - g i) * v i ≤ w i * (g i ^ l) ^ 2
    --> vs : 21 * v i * (g (i + 1) - g i) ^ 2 ≤ s
    have le : g i ≤ g (i + 1) := gm (by omega)
    set E := ∫ r in g i..g (i + 1), p r ^ 2
    --> ⊢ 0 ≤ … + s * E + …
    have E0 : 0 ≤ E := intervalIntegral.integral_nonneg le fun _ _ => sq_nonneg _
    have gi := gp i
    --> gi : 0 ≤ g i
    obtain ⟨z, z1, z2⟩ : ∃ z, y (g i) = g i ^ l * z ∧ (g (i + 1) - g i) * v i * z ^ 2 ≤ w i * y (g i) ^ 2 := by
      refine ⟨g i * R (g i), by simp only [y]; ring, ?_⟩
      --> ⊢ (g (i + 1) - g i) * v i * (g i * R (g i)) ^ 2 ≤ w i * y (g i) ^ 2
      rcases vw with rfl | vw
      --> hi : 0 < n;  v0 : 0 ≤ v 0;  w0 : 0 ≤ w 0;  vs : 21 * v 0 * (g (0 + 1) - g 0) ^ 2 ≤ s
      --> le : g 0 ≤ g (0 + 1);  gi : 0 ≤ g 0
      --> ⊢ (g (0 + 1) - g 0) * v 0 * (g 0 * R (g 0)) ^ 2 ≤ w 0 * y (g 0) ^ 2
      · simp [g0, y0]
      --> vw : (g (i + 1) - g i) * v i ≤ w i * (g i ^ l) ^ 2
      · exact (mul_le_mul_of_nonneg_right vw (sq_nonneg _)).trans_eq (by simp only [y]; /-> ⊢ w i * (g i ^ l) ^ 2 * (g i * R (g i)) ^ 2 = w i * (g i ^ (l + 1) * R (g i)) ^ 2 -/ ring)
    have pt : ∀ r ∈ Ioo (g i) (g (i + 1)), -v i * (1.05 * z ^ 2 + 21 * ((g (i + 1) - g i) * E)) ≤ r ^ 2 * V r * R r ^ 2 := by
      rintro r ⟨r1, r2⟩
      --> r : ℝ;  r1 : g i < r;  r2 : r < g (i + 1)
      have r0 : 0 < r := by linarith
      have c := cs1 (f := fun r => r ^ l * p r) (by fp) r1.le
      --> c : (∫ (t : ℝ) in g i..r, t ^ l * p t) ^ 2 ≤ (r - g i) * ∫ (t : ℝ) in g i..r, (t ^ l * p t) ^ 2
      rw [iy] at c
      --> c : (y r - y (g i)) ^ 2 ≤ (r - g i) * ∫ (t : ℝ) in g i..r, (t ^ l * p t) ^ 2
      have c2 : ∫ t in g i..r, (t ^ l * p t) ^ 2 ≤ (r ^ l) ^ 2 * E := by
        calc _ ≤ ∫ t in g i..r, (r ^ l) ^ 2 * p t ^ 2 := intervalIntegral.integral_mono_on r1.le (Continuous.intervalIntegrable (by fp) _ _) (Continuous.intervalIntegrable (by fp) _ _) (by
                --> ⊢ ∀ x ∈ Icc (g i) r, (x ^ l * p x) ^ 2 ≤ (r ^ l) ^ 2 * p x ^ 2
                rintro t ⟨a, b⟩; have : 0 ≤ t := by linarith
                --> t0 : 0 < t✝;  ap : ∀ (j : ℕ), 0 < a✝ j
                --> ps : psd n fun i j => (if i = j then t✝ / w i else 0) - (… - ∑ k ∈ Finset.range m, (β j k * mo1 l (a✝ k) (g i) + β i k * (mo1 l (a✝ k) (g j) - ∑ o ∈ Finset.range m, β j o * mo2 l (a✝ k + a✝ o))))
                --> ee : ∀ (j k : ℕ) (r : ℝ), r ^ l * rexp (-a✝ j * r ^ 2) * (r ^ l * rexp (-a✝ k * r ^ 2)) = r ^ (2 * l) * rexp (-(a✝ j + a✝ k) * r ^ 2)
                --> mf : ∀ (j : ℕ), MemLp (fun r => r ^ l * rexp (-a✝ j * r ^ 2)) 2 mu
                --> hF : ∀ (i : ℕ), F i = MemLp.toLp (fun r => r ^ l * rexp (-a✝ i * r ^ 2)) ⋯
                --> KF : ∀ (i j : ℕ), inner ℝ (K i) (F j) = mo1 l (a✝ j) (g i)
                --> FK : ∀ (i j : ℕ), inner ℝ (F j) (K i) = mo1 l (a✝ j) (g i)
                --> FF : ∀ (i j : ℕ), inner ℝ (F i) (F j) = mo2 l (a✝ i + a✝ j)
                --> FP : ∀ (j : ℕ), 2 * a✝ j * ∫ (r : ℝ) in Ioi 0, r ^ 2 * (r ^ l * rexp (-a✝ j * r ^ 2) * R r) = inner ℝ (F j) (MemLp.toLp p mp)
                --> B : ∑ x ∈ Finset.range n, w x * (y (g x) - d x) ^ 2 ≤ t✝ * ∫ (t : ℝ) in Ioi 0, p t ^ 2
                --> hs : θ / 2 - 1.06 * t✝ = s;  a : g i ≤ t;  b : t ≤ r  ⊢ (t ^ l * p t) ^ 2 ≤ (r ^ l) ^ 2 * p t ^ 2
                rw [mul_pow]; /-> ⊢ (t ^ l) ^ 2 * p t ^ 2 ≤ (r ^ l) ^ 2 * p t ^ 2 -/ gcongr)
          _ ≤ _ := by
            rw [intervalIntegral.integral_const_mul]
            --> ⊢ (r ^ l) ^ 2 * ∫ (x : ℝ) in g i..r, p x ^ 2 ≤ (r ^ l) ^ 2 * E
            exact mul_le_mul_of_nonneg_left (intervalIntegral.integral_mono_interval le_rfl r1.le r2.le (.of_forall fun _ => sq_nonneg _) (Continuous.intervalIntegrable (by fp) _ _)) (sq_nonneg _)
      have c3 : (y r - y (g i)) ^ 2 ≤ (g (i + 1) - g i) * ((r ^ l) ^ 2 * E) :=
        c.trans ((mul_le_mul_of_nonneg_left c2 (by linarith)).trans (by gcongr))
      have c4 : y (g i) ^ 2 ≤ (r ^ l) ^ 2 * z ^ 2 := by rw [z1, mul_pow]; /-> ⊢ (g i ^ l) ^ 2 * z ^ 2 ≤ (r ^ l) ^ 2 * z ^ 2 -/ gcongr
      have c5 : y r ^ 2 = (r ^ l) ^ 2 * (r * R r) ^ 2 := by simp only [y]; /-> ⊢ (r ^ (l + 1) * R r) ^ 2 = (r ^ l) ^ 2 * (r * R r) ^ 2 -/ ring
      have c6 : (r * R r) ^ 2 ≤ 1.05 * z ^ 2 + 21 * ((g (i + 1) - g i) * E) := by
        apply le_of_mul_le_mul_left _ (show 0 < (r ^ l) ^ 2 by positivity)
        --> ⊢ (r ^ l) ^ 2 * (r * R r) ^ 2 ≤ (r ^ l) ^ 2 * (1.05 * z ^ 2 + 21 * ((g (i + 1) - g i) * E))
        linarith [sq_nonneg (y (g i) - 20 * (y r - y (g i)))]
      linarith [mul_le_mul_of_nonneg_left c6 v0, mul_le_mul_of_nonneg_right (pot i hi r r1 r2.le) (sq_nonneg (r * R r))]
    have q := intervalIntegral.integral_mono_on_of_le_Ioo (μ := volume) le (Continuous.intervalIntegrable (by fp) _ _) (Continuous.intervalIntegrable (by fp) _ _) pt
    --> q : ∫ (u : ℝ) in g i..g (i + 1), -v i * (1.05 * z ^ 2 + 21 * ((g (i + 1) - g i) * E)) ≤ ∫ (u : ℝ) in g i..g (i + 1), u ^ 2 * V u * R u ^ 2
    rw [intervalIntegral.integral_const, smul_eq_mul] at q
    --> q : (g (i + 1) - g i) * (-v i * …) ≤ …
    have u : 1.05 * y (g i) ^ 2 ≤ 1.06 * (y (g i) - d i) ^ 2 + 112 * d i ^ 2 := by linarith [sq_nonneg (y (g i) - 106 * d i), sq_nonneg (d i)]
    linarith [mul_le_mul_of_nonneg_left u w0, mul_le_mul_of_nonneg_right vs E0]
  have S := Finset.sum_nonneg fun i hi => CE i (Finset.mem_range.1 hi)
  --> S : 0 ≤ ∑ i ∈ Finset.range n, ((1.06 * (w i * (y (g i) - d i) ^ 2) + 112 * (w i * d i ^ 2) + s * ∫ (r : ℝ) in g i..g (i + 1), p r ^ 2) + ∫ (r : ℝ) in g i..g (i + 1), r ^ 2 * V r * R r ^ 2)
  simp only [Finset.sum_add_distrib, ← Finset.mul_sum] at S
  --> S : 0 ≤ (1.06 * ∑ i ∈ Finset.range n, w i * (y (g i) - d i) ^ 2 + 112 * ∑ i ∈ Finset.range n, w i * d i ^ 2 + s * ∑ i ∈ Finset.range n, …) + ∑ x ∈ Finset.range n, ∫ (r : ℝ) in g x..g (x + 1), r ^ 2 * V r * R r ^ 2
  have T (f : ℝ → ℝ) (i : ∀ {s}, IntegrableOn f s) (h : ∀ r, g n < r → 0 ≤ f r) : (∑ i ∈ Finset.range (n),  ∫ r in g i..g (i + 1), f r) ≤ ∫ r in Ioi 0, f r := by
    rw [intervalIntegral.sum_integral_adjacent_intervals fun _ _ => ⟨i, i⟩, g0, ← intervalIntegral.integral_interval_add_Ioi (a := 0) (b := g n) i i]
    --> ⊢ ∫ (x : ℝ) in 0..g n, f x ≤ (∫ (x : ℝ) in 0..g n, f x) + ∫ (x : ℝ) in Ioi (g n), f x ∂volume
    linarith [setIntegral_nonneg (μ := volume) (s := Ioi (g n)) measurableSet_Ioi h]
  have T1 := mul_le_mul_of_nonneg_left (T _ iP fun _ _ => sq_nonneg _) t1
  --> T1 : s * ∑ i ∈ Finset.range n, ∫ (r : ℝ) in g i..g (i + 1), p r ^ 2 ≤ s * ∫ (r : ℝ) in Ioi 0, p r ^ 2
  have T2 := T _ iV fun r h => by have := far r h; /-> r : ℝ;  h : g n < r;  this : 0 ≤ V r  ⊢ 0 ≤ r ^ 2 * V r * R r ^ 2 -/ positivity
  --> T2 : ∑ i ∈ Finset.range n, ∫ (r : ℝ) in g i..g (i + 1), r ^ 2 * V r * R r ^ 2 ≤ ∫ (r : ℝ) in Ioi 0, r ^ 2 * V r * R r ^ 2
  subst hs; /-> t1 : 0 ≤ θ / 2 - 1.06 * t;  cell : ∀ i < n, 0 ≤ v i ∧ 0 ≤ w i ∧ … ∧ 21 * v i * (g (i + 1) - g i) ^ 2 ≤ θ / 2 - 1.06 * t;  CE : ∀ i < n, 0 ≤ (… + (θ / 2 - 1.06 * t) * …) + …;  S : 0 ≤ (… + (θ / 2 - 1.06 * t) * …) + …;  T1 : (θ / 2 - 1.06 * t) * … ≤ (θ / 2 - 1.06 * t) * ∫ (r : ℝ) in Ioi 0, p r ^ 2 -/ linarith
inductive Hom : ℕ → (Space → ℝ) → Prop
  | mono (e : Fin 3 → ℕ) (c : ℝ) : Hom (∑ k, e k) fun x => c * ∏ k, x k ^ e k
  | add {l f g} : Hom l f → Hom l g → Hom l fun x => f x + g x
theorem Hom.cg {l l' f g} (h : Hom l f) (a : l = l') (b : ∀ x, f x = g x) : Hom l' g := by
  rwa [← a, ← funext b]
theorem Hom.mul {l l' f g} (h : Hom l f) (k : Hom l' g) : Hom (l + l') fun x => f x * g x := by
  induction h with
  --> a✝¹ : Hom l✝ f✝;  a✝ : Hom l✝ g✝;  a : Hom (l✝ + l') fun x => f✝ x * g x
  --> b : Hom (l✝ + l') fun x => g✝ x * g x  ⊢ Hom (l✝ + l') fun x => (fun x => f✝ x + g✝ x) x * g x
  | add _ _ a b => exact (a.add b).cg rfl fun x => by ring
  --> e : Fin 3 → ℕ;  c : ℝ  ⊢ Hom (∑ k, e k + l') fun x => (fun x => c * ∏ k, x.ofLp k ^ e k) x * g x
  | mono e c => induction k with
    --> a✝¹ : Hom l✝ f✝;  a✝ : Hom l✝ g✝
    --> a : Hom (∑ k, e k + l✝) fun x => (fun x => c * ∏ k, x.ofLp k ^ e k) x * f✝ x
    --> b : Hom (∑ k, e k + l✝) fun x => (fun x => c * ∏ k, x.ofLp k ^ e k) x * g✝ x
    --> ⊢ Hom (∑ k, e k + l✝) fun x => (fun x => c * ∏ k, x.ofLp k ^ e k) x * (fun x => f✝ x + g✝ x) x
    | add _ _ a b => exact (a.add b).cg rfl fun x => by ring
    --> e' : Fin 3 → ℕ;  c' : ℝ
    --> ⊢ Hom (∑ k, e k + ∑ k, e' k) fun x => … * (fun x => c' * ∏ k, x.ofLp k ^ e' k) x
    | mono e' c' => exact (Hom.mono (e + e') (c * c')).cg (by simp [Finset.sum_add_distrib]) fun x => by simp [Fin.prod_univ_three]; /-> x : Space  ⊢ c * c' * (x.ofLp 0 ^ (e 0 + e' 0) * x.ofLp 1 ^ (e 1 + e' 1) * x.ofLp 2 ^ (e 2 + e' 2)) = c * (x.ofLp 0 ^ e 0 * x.ofLp 1 ^ e 1 * x.ofLp 2 ^ e 2) * (c' * (x.ofLp 0 ^ e' 0 * x.ofLp 1 ^ e' 1 * x.ofLp 2 ^ e' 2)) -/ ring
theorem Hom.c (c : ℝ) : Hom 0 fun _ => c := (Hom.mono 0 c).cg (by simp) (by simp)
theorem Hom.x (k : Fin 3) : Hom 1 fun x => x k := (Hom.mono (fun j => if j = k then 1 else 0) 1).cg (by simp) (by simp)
theorem hom_sh {l : ℕ} {m : ℤ} (h : m ∈ Finset.Icc (-l : ℤ) l) : Hom l (solidHarmonic l m) := by
  have n : Hom 2 fun x => ‖x‖ ^ 2 := ((((Hom.x 0).mul (.x 0)).add ((Hom.x 1).mul (.x 1))).add ((Hom.x 2).mul (.x 2))).cg rfl fun x => by
    --> x : Space  ⊢ x.ofLp 0 * x.ofLp 0 + x.ofLp 1 * x.ofLp 1 + x.ofLp 2 * x.ofLp 2 = ‖x‖ ^ 2
    rw [EuclideanSpace.norm_sq_eq]; /-> ⊢ x.ofLp 0 * x.ofLp 0 + x.ofLp 1 * x.ofLp 1 + x.ofLp 2 * x.ofLp 2 = ∑ i, ‖x.ofLp i‖ ^ 2 -/ simp [Fin.sum_univ_three, sq]
  have a (m j : ℕ) : Hom j fun x => legendreFactor m (x 2) (‖x‖ ^ 2) j := by
    induction j using Nat.twoStepInduction with
    --> ⊢ Hom 0 fun x => legendreFactor m (x.ofLp 2) (‖x‖ ^ 2) 0
    | zero => exact Hom.c _
    --> ⊢ Hom 1 fun x => legendreFactor m (x.ofLp 2) (‖x‖ ^ 2) 1
    | one => exact ((Hom.c _).mul (.x 2)).mul (.c _)
    | more j a b =>
      --> a : Hom j fun x => legendreFactor m (x.ofLp 2) (‖x‖ ^ 2) j
      --> b : Hom (j + 1) fun x => legendreFactor m (x.ofLp 2) (‖x‖ ^ 2) (j + 1)
      --> ⊢ Hom (j + 2) fun x => legendreFactor m (x.ofLp 2) (‖x‖ ^ 2) (j + 2)
      exact (((((Hom.c ((2 * j + 2 * m + 3) / (j + 2))).mul (.x 2)).mul b).cg (l' := j + 2) (by omega) fun _ => rfl).add
        ((a.mul n).mul (.c (-(j + 2 * m + 1) / (j + 2))))).cg rfl fun x => by rw [legendreFactor]; /-> x : Space  ⊢ (2 * ↑j + 2 * ↑m + 3) / (↑j + 2) * x.ofLp 2 * legendreFactor m (x.ofLp 2) (‖x‖ ^ 2) (j + 1) + legendreFactor m (x.ofLp 2) (‖x‖ ^ 2) j * ‖x‖ ^ 2 * (-(↑j + 2 * ↑m + 1) / (↑j + 2)) = ((2 * ↑j + 2 * ↑m + 3) * x.ofLp 2 * legendreFactor m (x.ofLp 2) (‖x‖ ^ 2) (j + 1) - (↑j + 2 * ↑m + 1) * ‖x‖ ^ 2 * legendreFactor m (x.ofLp 2) (‖x‖ ^ 2) j) / (↑j + 2) -/ ring
  have b (j : ℕ) : ∀ c : ℂ, Hom j fun x => (c * (x 0 + x 1 * Complex.I) ^ j).re := by
    induction j with
    --> ⊢ ∀ (c : ℂ), Hom 0 fun x => (c * (↑(x.ofLp 0) + ↑(x.ofLp 1) * Complex.I) ^ 0).re
    | zero => intro c; /-> c : ℂ -/ simpa using Hom.c c.re
    --> ih : ∀ (c : ℂ), Hom j fun x => (c * (↑(x.ofLp 0) + ↑(x.ofLp 1) * Complex.I) ^ j).re
    --> ⊢ ∀ (c : ℂ), Hom (j + 1) fun x => (c * (↑(x.ofLp 0) + ↑(x.ofLp 1) * Complex.I) ^ (j + 1)).re
    | succ j ih => intro c; exact (((ih c).mul (.x 0)).add ((ih (c * Complex.I)).mul (.x 1))).cg rfl fun x => by simp [pow_succ]; /-> c : ℂ;  x : Space  ⊢ (long) -/ ring
  exact ((Hom.c _).mul ((a m.natAbs (l - m.natAbs)).mul (b m.natAbs _))).cg (by simp at h; omega) fun x => rfl
theorem hom_orth {l f} (h : Hom l f) {a : ℝ} (ha : 0 < a) (c : Space) {u : Space → ℝ} (hu : Trial u)
    (o : ∀ e : Fin 3 → ℕ, ∑ k, e k = l → ∫ x, gto a c e x * u x = 0) :
    ∃ F, Trial F ∧ (∀ x, exp (-a * ‖x - c‖ ^ 2) * f (x - c) = F x) ∧ ∫ x, F x * u x = 0 := by
  induction h with
  --> e : Fin 3 → ℕ;  d : ℝ
  --> o : ∀ (e_1 : Fin 3 → ℕ), ∑ k, e_1 k = ∑ k, e k → ∫ (x : Space), gto a c e_1 x * u x = 0
  --> ⊢ ∃ F, Trial F ∧ (∀ (x : Space), rexp (-a * ‖x - c‖ ^ 2) * (fun x => d * ∏ k, x.ofLp k ^ e k) (x - c) = F x) ∧ ∫ (x : Space), F x * u x = 0
  | mono e d => exact ⟨fun x => d * gto a c e x, by fp, fun x => by simp [gto]; ring, by simp [mul_assoc, integral_const_mul, o e rfl]⟩
  | add _ _ p q =>
    --> a✝¹ : Hom l✝ f✝;  a✝ : Hom l✝ g✝
    --> p : (∀ (e : Fin 3 → ℕ), ∑ k, e k = l✝ → ∫ (x : Space), gto a c e x * u x = 0) → ∃ F, Trial F ∧ (∀ (x : Space), rexp (-a * ‖x - c‖ ^ 2) * f✝ (x - c) = F x) ∧ ∫ (x : Space), F x * u x = 0
    --> q : (∀ (e : Fin 3 → ℕ), ∑ k, e k = l✝ → ∫ (x : Space), gto a c e x * u x = 0) → ∃ F, Trial F ∧ (∀ (x : Space), rexp (-a * ‖x - c‖ ^ 2) * g✝ (x - c) = F x) ∧ ∫ (x : Space), F x * u x = 0
    --> o : ∀ (e : Fin 3 → ℕ), ∑ k, e k = l✝ → ∫ (x : Space), gto a c e x * u x = 0
    --> ⊢ ∃ F, Trial F ∧ (∀ (x : Space), rexp (-a * ‖x - c‖ ^ 2) * (fun x => f✝ x + g✝ x) (x - c) = F x) ∧ ∫ (x : Space), F x * u x = 0
    obtain ⟨F, a, b, c⟩ := p o; obtain ⟨G, d, e, f⟩ := q o
    --> ha : 0 < a✝²
    --> p : (∀ (e : Fin 3 → ℕ), ∑ k, e k = l✝ → ∫ (x : Space), gto a✝² c✝ e x * u x = 0) → ∃ F, Trial F ∧ (∀ (x : Space), rexp (-a✝² * ‖x - c✝‖ ^ 2) * f✝ (x - c✝) = F x) ∧ ∫ (x : Space), F x * u x = 0
    --> q : (∀ (e : Fin 3 → ℕ), ∑ k, e k = l✝ → ∫ (x : Space), gto a✝² c✝ e x * u x = 0) → ∃ F, Trial F ∧ (∀ (x : Space), rexp (-a✝² * ‖x - c✝‖ ^ 2) * g✝ (x - c✝) = F x) ∧ ∫ (x : Space), F x * u x = 0
    --> o : ∀ (e : Fin 3 → ℕ), ∑ k, e k = l✝ → ∫ (x : Space), gto a✝² c✝ e x * u x = 0;  F : Space → ℝ
    --> a : Trial F;  b : ∀ (x : Space), rexp (-a✝² * ‖x - c✝‖ ^ 2) * f✝ (x - c✝) = F x
    --> c : ∫ (x : Space), F x * u x = 0;  G : Space → ℝ;  d : Trial G
    --> e : ∀ (x : Space), rexp (-a✝² * ‖x - c✝‖ ^ 2) * g✝ (x - c✝) = G x;  f : ∫ (x : Space), G x * u x = 0
    --> ⊢ ∃ F, Trial F ∧ (∀ (x : Space), rexp (-a✝² * ‖x - c✝‖ ^ 2) * (fun x => f✝ x + g✝ x) (x - c✝) = F x) ∧ ∫ (x : Space), F x * u x = 0
    refine ⟨fun x => F x + G x, by fp, fun x => by simp only [mul_add, b, e], ?_⟩
    --> ⊢ ∫ (x : Space), (fun x => F x + G x) x * u x = 0
    simp only [add_mul]; /-> ⊢ ∫ (x : Space), F x * u x + G x * u x = 0 -/ rw [integral_add (by fp) (by fp), c, f, add_zero]
theorem atom {V : ℝ → ℝ} {θ : ℝ} {L : ℕ} {m : ℕ → ℕ} {a : ℕ → ℕ → ℝ} (C : ∀ l ≤ L, Nonempty (RC V θ l (m l) (a l))) (mL : m L = 0)
    (hV : Continuous V) (c : Space) (wV : Weight fun x : Space => V ‖x - c‖) {u : Space → ℝ} (hu : Trial u)
    (o : ∀ l < L, ∀ j < m l, ∀ e : Fin 3 → ℕ, ∑ k, e k = l → ∫ x, gto (a l j) c e x * u x = 0) :
    0 ≤ θ * ((∫ x, gradSq u x) / 2) + ∫ x, V ‖x - c‖ * u x ^ 2 := by
  choose! Φ pc p0 pr using fun l hl => radial (C l hl).some hV
  --> Φ : ℕ → (ℕ → ℝ) → ℝ;  pc : ∀ l ≤ L, Continuous (Φ l)
  --> p0 : ∀ l ≤ L, ∀ (c : ℕ → ℝ), (∀ j < m l, c j = 0) → Φ l c = 0
  --> pr : ∀ l ≤ L, ∀ (R : ℝ → ℝ), Test R → 0 ≤ radialEnergy (fun x => θ) V l R + Φ l fun j => ∫ (r : ℝ) in Ioi 0, r ^ 2 * (r ^ l * rexp (-a l j * r ^ 2) * R r)
  have t0 : 0 ≤ θ := by obtain ⟨d⟩ := C L le_rfl; /-> d : RC V θ L (m L) (a L) -/ linarith [d.t0, d.t1]
  obtain ⟨F, f⟩ := hu.exists_approximates
  --> F : ℕ → Space → ℝ;  f : Approximates F u
  let d := fun (l : ℕ) (k : ℤ) (u : Space → ℝ) (j : ℕ) => ∫ x, exp (-a l j * ‖x - c‖ ^ 2) * solidHarmonic l k (x - c) * u x
  have tr (l) (hl : l ≤ L) (k) (hk : k ∈ Finset.Icc (-l : ℤ) l) (j) : ∃ G : Space → ℝ, Trial G ∧ ∀ x, exp (-a l j * ‖x - c‖ ^ 2) * solidHarmonic l k (x - c) = G x := by
    obtain ⟨G, x, y, _⟩ := hom_orth (hom_sh hk) ((C l hl).some.ap j) c (u := fun x => 0 * u x) (by fp) (by simp)
    --> G : Space → ℝ;  x : Trial G
    --> y : ∀ (x : Space), rexp (-a l j * ‖x - c‖ ^ 2) * solidHarmonic l k (x - c) = G x
    --> right✝ : ∫ (x : Space), G x * (0 * u x) = 0
    exact ⟨G, x, y⟩
  have lim : Tendsto (fun n => ∑ l ∈ Finset.range (L),  ∑ k ∈ Finset.Icc (-l : ℤ) l, Φ l (d l k (F n))) atTop (𝓝 (∑ l ∈ Finset.range (L),  ∑ k ∈ Finset.Icc (-l : ℤ) l, 0)) := by
    refine tendsto_finsetSum _ fun l hl => tendsto_finsetSum _ fun k hk => ?_
    --> l : ℕ;  hl : l ∈ Finset.range L;  k : ℤ;  hk : k ∈ Finset.Icc (-↑l) ↑l
    --> ⊢ Tendsto (fun n => Φ l (d l k (F n))) atTop (𝓝 0)
    rw [Finset.mem_range] at hl
    --> hl : l < L
    rw [← p0 l hl.le (d l k u) fun j hj => by
      --> j : ℕ;  hj : j < m l  ⊢ d l k u j = 0
      obtain ⟨G, x, y, z⟩ := hom_orth (hom_sh hk) ((C l hl.le).some.ap j) c hu (o l hl j hj)
      --> G : Space → ℝ;  x : Trial G
      --> y : ∀ (x : Space), rexp (-a l j * ‖x - c‖ ^ 2) * solidHarmonic l k (x - c) = G x
      --> z : ∫ (x : Space), G x * u x = 0
      simp only [d, y, z]]
    --> ⊢ Tendsto (fun n => Φ l (d l k (F n))) atTop (𝓝 (Φ l (d l k u)))
    refine ((pc l hl.le).tendsto _).comp (tendsto_pi_nhds.2 fun j => ?_)
    --> j : ℕ  ⊢ Tendsto (fun i => d l k (F i) j) atTop (𝓝 (d l k u j))
    obtain ⟨G, x, y⟩ := tr l hl.le k hk j
    --> G : Space → ℝ;  x : Trial G
    --> y : ∀ (x : Space), rexp (-a l j * ‖x - c‖ ^ 2) * solidHarmonic l k (x - c) = G x
    simp only [d, y]; /-> ⊢ Tendsto (fun i => ∫ (x : Space), G x * F i x) atTop (𝓝 (∫ (x : Space), G x * u x)) -/ exact f.value.integral_mul (by fp)
  have l2 := (((f.gradSq.integral.div_const 2).const_mul θ).add (f.value.sq.integral_mul wV)).add lim
  --> l2 : Tendsto (fun x => (θ * ((∫ (x_1 : Space), gradSq (F x) x_1) / 2) + ∫ (x_1 : Space), V ‖x_1 - c‖ * F x x_1 ^ 2) + ∑ l ∈ Finset.range L, ∑ k ∈ Finset.Icc (-↑l) ↑l, Φ l (d l k (F x))) atTop (𝓝 ((θ * ((∫ (x : Space), gradSq u x) / 2) + ∫ (x : Space), V ‖x - c‖ * u x ^ 2) + ∑ l ∈ Finset.range L, ∑ k ∈ Finset.Icc (-↑l) ↑l, 0))
  simp only [Finset.sum_const_zero, add_zero] at l2
  --> l2 : Tendsto … atTop (𝓝 …)
  refine ge_of_tendsto' l2 fun n => ?_
  --> n : ℕ
  --> ⊢ 0 ≤ (θ * ((∫ (x : Space), gradSq (F n) x) / 2) + ∫ (x : Space), V ‖x - c‖ * F n x ^ 2) + ∑ l ∈ Finset.range L, ∑ k ∈ Finset.Icc (-↑l) ↑l, Φ l (d l k (F n))
  have tn := f.test n
  --> tn : Test (F n)
  have s := sum_radialEnergy_le (w := fun _ => θ) (v := V) c L tn (fun _ _ => t0) continuous_const.locallyIntegrable
    (Continuous.locallyIntegrable (by fp)) measurable_const hV.measurable (fun R hR => by
      --> R : ℝ → ℝ;  hR : Test R  ⊢ 0 ≤ radialEnergy (fun x => θ) V L R
      have := pr L le_rfl R hR
      --> this : 0 ≤ radialEnergy (fun x => θ) V L R + Φ L fun j => ∫ (r : ℝ) in Ioi 0, r ^ 2 * (r ^ L * rexp (-a L j * r ^ 2) * R r)
      rwa [p0 L le_rfl _ (by simp [mL]), add_zero] at this)
  --> s : ∑ l ∈ Finset.range L, ∑ m ∈ Finset.Icc (-↑l) ↑l, radialEnergy (fun x => θ) V l (partialWave c l m (F n)) ≤ ∫ (x : Space), θ * (gradSq (F n) x / 2) + V ‖x - c‖ * F n x ^ 2
  have iv (W : Space → ℝ) (h : Weight W) : Integrable fun x => W x * F n x ^ 2 := by fp
  rw [integral_add (by fp) (iv _ wV), integral_const_mul, integral_div] at s
  --> s : … ≤ θ * ((∫ (a : Space), gradSq (F n) a) / 2) + ∫ (a : Space), V ‖a - c‖ * F n a ^ 2
  refine le_trans ?_ (add_le_add s le_rfl)
  --> ⊢ 0 ≤ ∑ l ∈ Finset.range L, ∑ m ∈ Finset.Icc (-↑l) ↑l, radialEnergy (fun x => θ) V l (partialWave c l m (F n)) + …
  simp only [← Finset.sum_add_distrib]
  --> ⊢ 0 ≤ ∑ x ∈ Finset.range L, ∑ x_1 ∈ Finset.Icc (-↑x) ↑x, (radialEnergy (fun x => θ) V x (partialWave c x x_1 (F n)) + Φ x (d x x_1 (F n)))
  refine Finset.sum_nonneg fun l hl => Finset.sum_nonneg fun k hk => ?_
  --> l : ℕ;  hl : l ∈ Finset.range L;  k : ℤ;  hk : k ∈ Finset.Icc (-↑l) ↑l
  --> ⊢ 0 ≤ radialEnergy (fun x => θ) V l (partialWave c l k (F n)) + Φ l (d l k (F n))
  rw [Finset.mem_range] at hl
  --> hl : l < L
  refine (pr l hl.le _ (test_partialWave tn c l k)).trans_eq ?_
  --> ⊢ (… + Φ l fun j => ∫ (r : ℝ) in Ioi 0, r ^ 2 * (r ^ l * rexp (-a l j * r ^ 2) * partialWave c l k (F n) r)) = radialEnergy (fun x => θ) V l (partialWave c l k (F n)) + Φ l (d l k (F n))
  congr 2; ext j
  --> j : ℕ
  --> ⊢ ∫ (r : ℝ) in Ioi 0, r ^ 2 * (r ^ l * rexp (-a l j * r ^ 2) * partialWave c l k (F n) r) = d l k (F n) j
  obtain ⟨G, x, y⟩ := tr l hl.le k hk j
  --> G : Space → ℝ;  x : Trial G
  --> y : ∀ (x : Space), rexp (-a l j * ‖x - c‖ ^ 2) * solidHarmonic l k (x - c) = G x
  have := integral_timesHarmonic_mul (R := fun r => r ^ l * exp (-a l j * r ^ 2)) (l := l) (m := k) (f := F n) c
  --> this : Integrable (fun x => timesHarmonic (fun r => r ^ l * rexp (-a l j * r ^ 2)) l k (x - c) * F n x) volume → ∫ (x : Space), timesHarmonic (fun r => r ^ l * rexp (-a l j * r ^ 2)) l k (x - c) * F n x = ∫ (r : ℝ) in Ioi 0, r ^ 2 * (r ^ l * rexp (-a l j * r ^ 2) * partialWave c l k (F n) r)
  simp only [timesHarmonic_pow_mul hk, d, y] at this ⊢
  --> this : Integrable (fun x => G x * F n x) volume → ∫ (x : Space), G x * F n x = …
  --> ⊢ … = ∫ (x : Space), G x * F n x
  exact (this (by fp)).symm

end W
end
end

-- Module Pw
def Pw.Facts : Prop :=
  (∀ «i» : ℕ, «i» < (19200 : ℕ) → (∀ «A» : ℕ, «A» < (5 : ℕ) → (((Numerics.«eA» «A») ≤ (Numerics.«lowA» «A» (Numerics.«gr1» «i») (Numerics.«gr1» («i» + (1 : ℕ))))) ∧ ((0 : ℝ) ≤ (Numerics.«lowB» «A» (-(1 : ℝ)) (1 : ℝ) (Numerics.«gr1» «i») (Numerics.«gr1» («i» + (1 : ℕ)))))))) … (the rest restates the numerics in Lean)
section
noncomputable section
namespace W
open QM Numerics Real Filter Topology
set_option maxHeartbeats 1000000
def GS (n : ℕ) (c a : ℕ → ℝ) (r : ℝ) : ℝ := ∑ w ∈ Finset.range (n),  c w * exp (-a w * r ^ 2)
theorem GS_m {r0 o} (s : ℝ) (n c) {a : ℕ → ℝ} (h : ∀ w, 0 ≤ a w) :
    Minorant r0 o (fun r => s * GS n c a r) fun r t k => ∑ w ∈ Finset.range (n),  bgs (s * c w) (a w) o r t k := by
  simp only [GS, Finset.mul_sum, ← mul_assoc]
  --> ⊢ Minorant r0 o (fun r => ∑ x ∈ Finset.range n, s * c x * rexp (-a x * r ^ 2)) …
  refine Minorant.sum fun w _ => ?_
  --> w : ℕ;  x✝ : w < n  ⊢ Minorant r0 o (fun r => s * c w * rexp (-a w * r ^ 2)) (bgs (s * c w) (a w) o)
  generalize s * c w = z
  --> z : ℝ  ⊢ Minorant r0 o (fun r => z * rexp (-a w * r ^ 2)) (bgs z (a w) o)
  unfold bgs
  --> ⊢ Minorant r0 o (fun r => z * rexp (-a w * r ^ 2)) fun r t k => if a w = 0 ∨ z = 0 then if k = 0 then z else 0 else qm_below_gaussian z (a w) o r t k
  by_cases e : a w = 0 ∨ z = 0
  --> e : a w = 0 ∨ z = 0
  · simp only [e, if_true]
    --> ⊢ Minorant r0 o (fun r => z * rexp (-a w * r ^ 2)) fun r t k => if k = 0 then z else 0
    intro r R x _ _ _ _ _
    --> r R x : ℝ;  a✝⁴ : 0 ≤ r0;  a✝³ : r0 ≤ r;  a✝² : 0 < x;  a✝¹ : r ≤ x;  a✝ : r < R → x ≤ R
    --> ⊢ ∑ k ∈ Finset.range (o + 1), (fun r t k => if k = 0 then z else 0) r R k * (if r < R then (x ^ 2 - r ^ 2) / (R ^ 2 - r ^ 2) else 0) ^ k ≤ (fun r => z * rexp (-a w * r ^ 2)) x
    rw [Finset.sum_range_succ']
    --> ⊢ ∑ k ∈ Finset.range o, … r R (k + 1) * … ^ (k + 1) + (fun r t k => if k = 0 then z else 0) r R 0 * (if r < R then (x ^ 2 - r ^ 2) / (R ^ 2 - r ^ 2) else 0) ^ 0 ≤ …
    rcases e with e | e <;> simp [e]
  --> e : ¬(a w = 0 ∨ z = 0)
  · simp only [e, if_false]; /-> ⊢ Minorant r0 o (fun r => z * rexp (-a w * r ^ 2)) fun r t k => qm_below_gaussian z (a w) o r t k -/ exact minorant_gaussian _ (h w)
def In (r t x : ℝ) : Prop := 0 ≤ r ∧ 0 < x ∧ r ≤ x ∧ (t = 0 ∨ x ≤ t)
theorem In.le {r t x n f P} (i : In r t x) (h : Minorant r n f P) : P r t 0 + (∑ k ∈ Finset.range (n),  min 0 (P r t (k + 1))) ≤ f x :=
  Minorant.le (g := fun i => if i = 0 then r else t) (m := 1) h (by simp) one_pos i.1 i.2.1 i.2.2.1 i.2.2.2
theorem cover (n) {a : ℝ} (h) (ha : 0 ≤ a) {x} (hx : 0 < x) : ∃ i < n + 1, In (grd (n + 1) a h i) (grd (n + 1) a h (i + 1)) x := by
  have p (i) : 0 ≤ grd (n + 1) a h i := by unfold grd; /-> ⊢ 0 ≤ if i = 0 ∨ i = n + 1 then 0 else a * rexp (h * ↑i) -/ split_ifs <;> positivity
  by_contra c
  --> c : ¬∃ i < n + 1, In (grd (n + 1) a h i) (grd (n + 1) a h (i + 1)) x  ⊢ False
  have k (i) : i < n + 1 → grd (n + 1) a h i ≤ x := by
    induction i with
    --> ⊢ 0 < n + 1 → grd (n + 1) a h 0 ≤ x
    | zero => simp [grd, hx.le]
    --> ih : i < n + 1 → grd (n + 1) a h i ≤ x  ⊢ i + 1 < n + 1 → grd (n + 1) a h (i + 1) ≤ x
    | succ i ih => intro l; by_contra d; /-> l : i + 1 < n + 1;  d : ¬grd (n + 1) a h (i + 1) ≤ x  ⊢ False -/ exact c ⟨i, by omega, p i, hx, ih (by omega), .inr (not_le.1 d).le⟩
  exact c ⟨n, by omega, p n, hx, k n (by omega), .inl (by simp [grd])⟩
def vuR (A : ℕ) := GS 62 (fun w => dl (vuA w) A * vuc w) vua
def vlR (A : ℕ) := GS 230 (fun w => dl (vlA w) A * vlc w) vla
def vU : Space → ℝ := GW 62 vuc vua vuC
def vL : Space → ℝ := GW 230 vlc vla vlC
theorem vua_p (w) : 0 ≤ vua w := abs_nonneg _
theorem vla_p (w) : 0 ≤ vla w := abs_nonneg _
theorem rex_p (w) : 0 ≤ rex w := abs_nonneg _
theorem ks_p (p) : 0 < ks p := lt_max_of_lt_right (by norm_num)
theorem kex_p {s} (h : 0 ≤ s) (j) : 0 ≤ kex j s := by have := ks_p j; unfold kex; /-> this : 0 < ks j  ⊢ 0 ≤ 1 / (2 * ks j + s) -/ positivity
@[fun_prop] theorem vU_t : Tempered vU := GW_t _ _ vua_p _
@[fun_prop] theorem vL_t : Tempered vL := GW_t _ _ vla_p _
theorem split_at (n) (c a : ℕ → ℝ) (T : ℕ → ℕ) (h : ∀ w < n, T w < 5) (x) :
    GW n c a (fun w => nX (T w)) x = ∑ A ∈ Finset.range (5),  GS n (fun w => dl (T w) A * c w) a ‖x - ctr A‖ := by
  unfold GW GS; rw [Finset.sum_comm]; sc w hw; /-> w : ℕ;  hh✝ : w ∈ Finset.range n;  hw : w < n  ⊢ c w * rexp (-a w * ‖x - !₂[(fun w => nX (T w)) w 0, (fun w => nX (T w)) w 1, (fun w => nX (T w)) w 2]‖ ^ 2) = ∑ x_1 ∈ Finset.range 5, (fun w => dl (T w) x_1 * c w) w * rexp (-a w * ‖x - ctr x_1‖ ^ 2) -/ simp [dl, h w hw, ctr]
theorem lowB_le {r t z} (i : In r t z) (A x y) : lowB A x y r t ≤ x * vlR A z + y * vuR A z :=
  i.le ((GS_m x 230 (fun w => dl (vlA w) A * vlc w) vla_p).add (GS_m y 62 (fun w => dl (vuA w) A * vuc w) vua_p))
def ww (r : ℝ) : ℝ := 1 / r - kK 0 (r ^ 2) + 0.001
def vH (x : Space) : ℝ := ∑ A ∈ Finset.range (5),  ∑ c ∈ Finset.range (3),  cq A c * kK |cs0 c| (‖x - ctr A‖ ^ 2)
def vT (x : Space) : ℝ := vH x - ∑ A ∈ Finset.range (5),  nZ A / ‖x - ctr A‖
theorem GS_t (N c) {a : ℕ → ℝ} (h : ∀ w, 0 ≤ a w) (C : Space) : Tempered fun x => GS N c a ‖x - C‖ := by
  have k (F : ℕ → Space → ℝ) (h : ∀ w, Tempered (F w)) : Tempered fun x => ∑ w ∈ Finset.range (N),  c w * F w x := by fp
  exact k _ fun w => gs_t (h w) _
theorem kK_eq (s r) : kK s (r ^ 2) = GS 10 (kco · s) (kex · s) r := rfl
@[fun_prop] theorem vT_w : Weight vT := by
  have k (F : ℕ → ℕ → Space → ℝ) (h : ∀ A c, Tempered (F A c)) : Weight fun x => (∑ A ∈ Finset.range (5),  ∑ c ∈ Finset.range (3),  cq A c * F A c x) - ∑ A ∈ Finset.range (5),  nZ A / ‖x - ctr A‖ := by fp
  exact k _ fun A c => GS_t 10 (kco · |cs0 c|) (kex_p (abs_nonneg (cs0 c))) (ctr A)
theorem onsa (x : Config 15) : ∑ i, vH (x i) - ons ≤ ∑ i, ∑ j ∈ Finset.Iio i, kK 0 (‖x i - x j‖ ^ 2) := by
  have p : PosKernel fun a b : Space × ℝ => kK (|a.2| + |b.2|) (‖a.1 - b.1‖ ^ 2) := by
    refine PosKernel.sum fun j _ => ?_
    --> j : ℕ;  x✝ : j ∈ Finset.range 10
    --> ⊢ PosKernel fun a b => kco j (|a.2| + |b.2|) * rexp (-kex j (|a.2| + |b.2|) * ‖a.1 - b.1‖ ^ 2)
    have := ks_p j
    --> this : 0 < ks j
    convert (posKernel_cloud_overlap (fun a : Space × ℝ => a.1) (s := fun a => ks j + |a.2|) fun _ => by positivity).const_mul (abs_nonneg (kw0 j)) using 3 with a b
    --> a b : Space × ℝ
    --> ⊢ … = |kw0 j| * (rexp (-‖a.1 - b.1‖ ^ 2 / (ks j + |a.2| + (ks j + |b.2|))) / √(ks j + |a.2| + (ks j + |b.2|)) ^ 3)
    rw [kco, kex, show ks j + |a.2| + (ks j + |b.2|) = 2 * ks j + (|a.2| + |b.2|) by ring]
    --> ⊢ |kw0 j| / √(2 * ks j + (|a.2| + |b.2|)) ^ 3 * rexp (-(1 / (2 * ks j + (|a.2| + |b.2|))) * ‖a.1 - b.1‖ ^ 2) = |kw0 j| * (rexp (-‖a.1 - b.1‖ ^ 2 / (2 * ks j + (|a.2| + |b.2|))) / √(2 * ks j + (|a.2| + |b.2|)) ^ 3)
    generalize 2 * ks j + (|a.2| + |b.2|) = z; /-> z : ℝ  ⊢ |kw0 j| / √z ^ 3 * rexp (-(1 / z) * ‖a.1 - b.1‖ ^ 2) = |kw0 j| * (rexp (-‖a.1 - b.1‖ ^ 2 / z) / √z ^ 3) -/ ring_nf
  have := p.onsager (fun i => (x i, 0)) (Finset.range 5 ×ˢ Finset.range 3) (fun a => cq a.1 a.2) fun a => (ctr a.1, cs0 a.2)
  simp only [Finset.sum_product, abs_zero, zero_add, sub_self, norm_zero, nD_eq, Finset.sum_sub_distrib, Finset.sum_const, Finset.card_univ, Fintype.card_fin, nsmul_eq_mul, zero_pow two_ne_zero, Nat.cast_ofNat] at this
  --> this : ∑ x_1, ∑ x_2 ∈ Finset.range 5, ∑ x_3 ∈ Finset.range 3, cq x_2 x_3 * kK |cs0 x_3| (‖x x_1 - ctr x_2‖ ^ 2) - 15 * (kK 0 0 / 2) - (∑ x ∈ Finset.range 5, ∑ x_1 ∈ Finset.range 3, ∑ x_2 ∈ Finset.range 5, ∑ x_3 ∈ Finset.range 3, cq x x_1 * kK (|cs0 x_1| + |cs0 x_3|) (nD x x_2) * cq x_2 x_3) / 2 ≤ ∑ x_1, ∑ x_2 < x_1, kK 0 (‖x x_1 - x x_2‖ ^ 2)
  unfold vH ons; /-> ⊢ ∑ i, ∑ A ∈ Finset.range 5, ∑ c ∈ Finset.range 3, cq A c * kK |cs0 c| (‖x i - ctr A‖ ^ 2) - (15 * kK 0 0 / 2 + (∑ A ∈ Finset.range 5, ∑ c ∈ Finset.range 3, ∑ B ∈ Finset.range 5, ∑ d ∈ Finset.range 3, cq A c * kK (|cs0 c| + |cs0 d|) (nD A B) * cq B d) / 2) ≤ … -/ linarith
theorem hardyT {u : Space → ℝ} (hu : Test u) : ∫ x, (∑ A ∈ Finset.range (5),  1 / ‖x - ctr A‖ ^ 2 * u x ^ 2) ≤ 20 * ∫ x, gradSq u x := by
  rw [integral_finsetSum _ (by fp)]
  --> ⊢ ∑ i ∈ Finset.range 5, ∫ (a : Space), 1 / ‖a - ctr i‖ ^ 2 * u a ^ 2 ≤ 20 * ∫ (x : Space), gradSq u x
  refine (Finset.sum_le_sum fun A _ => hardy hu (ctr A)).trans_eq ?_
  --> ⊢ ∑ i ∈ Finset.range 5, 4 * ∫ (x : Space), gradSq u x = 20 * ∫ (x : Space), gradSq u x
  simp; /-> ⊢ 5 * (4 * ∫ (x : Space), gradSq u x) = 20 * ∫ (x : Space), gradSq u x -/ ring
section
variable (h : Pw.Facts)
include h
theorem vU_eq (x) : vU x = ∑ A ∈ Finset.range (5),  vuR A ‖x - ctr A‖ := split_at _ _ _ vuA h.2.2.2.2.2.2.1 x
theorem vL_eq (x) : vL x = ∑ A ∈ Finset.range (5),  vlR A ‖x - ctr A‖ := split_at _ _ _ vlA h.2.2.2.2.2.2.2.1 x
theorem wR (r : ℝ) (p : 0 < r) : 0 < GS 10 rc rex r ∧ 1 ≤ ww r * GS 10 rc rex r := by
  obtain ⟨i, l, c⟩ : ∃ i < 200000, In (gr2 i) (gr2 (i + 1)) r := cover 199999 _ (by norm_num) p
  obtain ⟨a, b⟩ := h.2.1 i l
  --> a : 0 < lowR (gr2 i) (gr2 (i + 1))
  --> b : 1 ≤ (lowW (gr2 i) (gr2 (i + 1)) + 1e-3) * lowR (gr2 i) (gr2 (i + 1))
  have x : lowR _ _ ≤ _ := c.le (GS_m (o := 2) 1 10 rc rex_p)
  --> x : lowR (gr2 i) (gr2 (i + 1)) ≤ 1 * GS 10 rc rex r
  have y : lowW _ _ ≤ _ := c.le ((minorant_poles 0 1 (by simp)).add (GS_m (o := 2) (-1) 10 (kco · 0) (kex_p le_rfl)))
  --> y : lowW (gr2 i) (gr2 (i + 1)) ≤ 0 / r ^ 2 + 1 / r + -1 * GS 10 (fun x => kco x 0) (fun j => kex j 0) r
  rw [one_mul] at x
  --> x : lowR (gr2 i) (gr2 (i + 1)) ≤ GS 10 rc rex r
  have z : lowW (gr2 i) (gr2 (i + 1)) + 0.001 ≤ ww r := by rw [ww, kK_eq]; rw [zero_div] at y; /-> y : lowW (gr2 i) (gr2 (i + 1)) ≤ 0 + 1 / r + -1 * GS 10 (fun x => kco x 0) (fun j => kex j 0) r  ⊢ lowW (gr2 i) (gr2 (i + 1)) + 1e-3 ≤ 1 / r - GS 10 (fun x => kco x 0) (fun x => kex x 0) r + 1e-3 -/ linarith
  exact ⟨a.trans_le x, b.trans (mul_le_mul z x a.le ((pos_of_mul_pos_left (one_pos.trans_le b) a.le).le.trans z))⟩
theorem ptw : ∀ᵐ x, vL x ≤ vU x ∧ 0.99996 * vL x + (∑ A ∈ Finset.range (5),  eA A) ≤ vT x + 0.000001 * ∑ A ∈ Finset.range (5),  1 / ‖x - ctr A‖ ^ 2 := by
  filter_upwards [ae_all_iff.2 fun A => volume.ae_ne (ctr A)] with x n
  --> x : Space;  n : ∀ (i : ℕ), x ≠ ctr i
  have C (A) : ∃ i < 19200, In (gr1 i) (gr1 (i + 1)) ‖x - ctr A‖ := cover 19199 _ (by norm_num) (norm_pos_iff.2 (sub_ne_zero.2 (n A)))
  rw [vU_eq h, vL_eq h, vT, vH, Finset.mul_sum, Finset.mul_sum, ← Finset.sum_sub_distrib, ← Finset.sum_add_distrib, ← Finset.sum_add_distrib]
  --> ⊢ ∑ A ∈ Finset.range 5, vlR A ‖x - ctr A‖ ≤ ∑ A ∈ Finset.range 5, vuR A ‖x - ctr A‖ ∧ ∑ x_1 ∈ Finset.range 5, (0.99996 * vlR x_1 ‖x - ctr x_1‖ + eA x_1) ≤ ∑ x_1 ∈ Finset.range 5, (∑ c ∈ Finset.range 3, cq x_1 c * kK |cs0 c| (‖x - ctr x_1‖ ^ 2) - nZ x_1 / ‖x - ctr x_1‖ + 1e-6 * (1 / ‖x - ctr x_1‖ ^ 2))
  constructor <;> sl A hA <;> obtain ⟨i, l, c⟩ := C A <;> obtain ⟨a, b⟩ := h.1 i l A hA
  --> A : ℕ;  hh✝ : A ∈ Finset.range 5;  hA : A < 5;  i : ℕ;  l : i < 19200
  --> c : In (gr1 i) (gr1 (i + 1)) ‖x - ctr A‖;  a : eA A ≤ lowA A (gr1 i) (gr1 (i + 1))
  --> b : 0 ≤ lowB A (-1) 1 (gr1 i) (gr1 (i + 1))  ⊢ vlR A ‖x - ctr A‖ ≤ vuR A ‖x - ctr A‖
  · linarith [lowB_le c A (-1) 1]
  --> A : ℕ;  hh✝ : A ∈ Finset.range 5;  hA : A < 5;  i : ℕ;  l : i < 19200
  --> c : In (gr1 i) (gr1 (i + 1)) ‖x - ctr A‖;  a : eA A ≤ lowA A (gr1 i) (gr1 (i + 1))
  --> b : 0 ≤ lowB A (-1) 1 (gr1 i) (gr1 (i + 1))
  --> ⊢ 0.99996 * vlR A ‖x - ctr A‖ + eA A ≤ ∑ c ∈ Finset.range 3, cq A c * kK |cs0 c| (‖x - ctr A‖ ^ 2) - nZ A / ‖x - ctr A‖ + 1e-6 * (1 / ‖x - ctr A‖ ^ 2)
  · have y : lowA A _ _ ≤ _ := c.le (((minorant_poles (n := 4) 0.000001 (-nZ A) (by norm_num)).add (Minorant.sum (J := 3) fun c _ => GS_m (cq A c) 10 (kco · |cs0 c|) (kex_p (abs_nonneg (cs0 c))))).add (GS_m (-0.99996) 230 (fun w => dl (vlA w) A * vlc w) vla_p))
    --> y : lowA A (gr1 i) (gr1 (i + 1)) ≤ 1e-6 / ‖x - ctr A‖ ^ 2 + -nZ A / ‖x - ctr A‖ + ∑ j ∈ Finset.range 3, cq A j * GS 10 (fun x => kco x |cs0 j|) (fun w => kex w |cs0 j|) ‖x - ctr A‖ + -0.99996 * GS 230 (fun w => dl (vlA w) A * vlc w) vla ‖x - ctr A‖
    simp only [kK_eq, vlR]; simp only [div_eq_mul_inv] at y ⊢; /-> y : lowA A (gr1 i) (gr1 (i + 1)) ≤ 1e-6 * (‖x - ctr A‖ ^ 2)⁻¹ + -nZ A * ‖x - ctr A‖⁻¹ + … + …  ⊢ 0.99996 * GS 230 (fun w => dl (vlA w) A * vlc w) vla ‖x - ctr A‖ + eA A ≤ ∑ c ∈ Finset.range 3, cq A c * GS 10 (fun x => kco x |cs0 c|) (fun x => kex x |cs0 c|) ‖x - ctr A‖ - nZ A * ‖x - ctr A‖⁻¹ + 1e-6 * (1 * (‖x - ctr A‖ ^ 2)⁻¹) -/ linarith
theorem toL {u} (hu : Test u) : (∑ A ∈ Finset.range (5),  eA A) * (∫ x, u x ^ 2) + 0.99996 * form₁ vL u u ≤ form₁ vT u u := by
  rw [form₁_self (by fp) hu.trial, form₁_self vT_w hu.trial]
  --> ⊢ … + 0.99996 * ((∫ (x : Space), gradSq u x) / 2 + ∫ (x : Space), vL x * u x ^ 2) ≤ (∫ (x : Space), gradSq u x) / 2 + ∫ (x : Space), vT x * u x ^ 2
  have a : ∫ x, (0.99996 * (vL x * u x ^ 2) + (∑ A ∈ Finset.range (5),  eA A) * u x ^ 2) ≤ ∫ x, (vT x * u x ^ 2 + 0.000001 * ∑ A ∈ Finset.range (5),  1 / ‖x - ctr A‖ ^ 2 * u x ^ 2) :=
    integral_mono_ae (by fp) (by fp) ((ptw h).mono fun x k => by
      --> x : Space
      --> k : vL x ≤ vU x ∧ 0.99996 * vL x + ∑ A ∈ Finset.range 5, eA A ≤ vT x + 1e-6 * ∑ A ∈ Finset.range 5, 1 / ‖x - ctr A‖ ^ 2
      --> ⊢ (fun x => 0.99996 * (vL x * u x ^ 2) + (∑ A ∈ Finset.range 5, eA A) * u x ^ 2) x ≤ (fun x => vT x * u x ^ 2 + 1e-6 * ∑ A ∈ Finset.range 5, 1 / ‖x - ctr A‖ ^ 2 * u x ^ 2) x
      beta_reduce; rw [← Finset.sum_mul]; /-> ⊢ … ≤ vT x * u x ^ 2 + 1e-6 * ((∑ i ∈ Finset.range 5, 1 / ‖x - ctr i‖ ^ 2) * u x ^ 2) -/ linarith [mul_le_mul_of_nonneg_right k.2 (sq_nonneg (u x))])
  rw [integral_add (by fp) (by fp), integral_add (by fp) (by fp)] at a
  --> a : (∫ (a : Space), 0.99996 * (vL a * u a ^ 2)) + ∫ (a : Space), (∑ A ∈ Finset.range 5, eA A) * u a ^ 2 ≤ (∫ (a : Space), vT a * u a ^ 2) + ∫ (a : Space), 1e-6 * ∑ A ∈ Finset.range 5, 1 / ‖a - ctr A‖ ^ 2 * u a ^ 2
  simp only [integral_const_mul] at a; /-> a : (0.99996 * ∫ (a : Space), vL a * u a ^ 2) + (∑ A ∈ Finset.range 5, eA A) * ∫ (a : Space), u a ^ 2 ≤ (∫ (a : Space), vT a * u a ^ 2) + 1e-6 * ∫ (a : Space), … -/ linarith [hardyT hu]
theorem apri {u} (hu : Trial u) (o : ∀ i < nF, ∫ x, bf i x * u x = 0) : gam * (∫ x, u x ^ 2) ≤ 9 * form₁ vL u u - 8 * form₁ vU u u := by
  have eU := vU_eq h; have eL := vL_eq h
  --> eU : ∀ (x : Space), vU x = ∑ A ∈ Finset.range 5, vuR A ‖x - ctr A‖
  --> eL : ∀ (x : Space), vL x = ∑ A ∈ Finset.range 5, vlR A ‖x - ctr A‖
  obtain ⟨-, -, a, b, c, ⟨d, -⟩, -⟩ := h
  --> b : ∀ A < 5, dm A 5 = 0 ∧ gA A ≤ lowB A 9 (-8) (dg 520) 0
  --> c : ∀ A < 5, ∀ x < 5, ∀ y < 5, ∀ z < 5, ∀ j < dm A (x + y + z), dF A j x y z < nF ∧ br (dF A j x y z) = dr A (x + y + z) j ∧ rA (dr A (x + y + z) j) = A ∧ bl (dF A j x y z) 0 = x ∧ bl (dF A j x y z) 1 = y ∧ bl (dF A j x y z) 2 = z
  --> d : ∑ A ∈ Finset.range 5, thA A ≤ 1
  let V := fun A r => 9 * vlR A r + -8 * vuR A r - gA A
  have w (A) : Weight fun x : Space => V A ‖x - ctr A‖ := by
    have k (F G : Space → ℝ) (_ : Tempered F) (_ : Tempered G) : Weight fun x => 9 * F x + -8 * G x - gA A := by fp
    exact k _ _ (GS_t _ _ vla_p _) (GS_t _ _ vua_p _)
  have gp (i) : 0 ≤ dg i := Finset.sum_nonneg fun _ _ => abs_nonneg _
  have k (A) (hA : A < 5) : 0 ≤ thA A * ((∫ x, gradSq u x) / 2) + ∫ x, V A ‖x - ctr A‖ * u x ^ 2 := by
    refine atom (L := 5) (m := dm A) (a := fun l j => ra (dr A l j)) (fun l hl => ?_) (b A hA).1 (by simp only [V, vlR, vuR, GS]; fp) _ (w A) hu fun l hl j hj e he => ?_
    --> l : ℕ;  hl : l ≤ 5  ⊢ Nonempty (RC (V A) (thA A) l (dm A l) fun j => ra (dr A l j))
    · obtain ⟨p, q, r, s⟩ := a A hA l (by omega)
      --> p : 0 < dt A l;  q : 0 ≤ thA A / 2 - 1.06 * dt A l
      --> r : ∀ i < 520, 0 ≤ dw A l i ∧ (i = 0 ∨ (dg (i + 1) - dg i) * dv A i ≤ dw A l i * (dg i ^ l) ^ 2) ∧ 21 * dv A i * (dg (i + 1) - dg i) ^ 2 ≤ thA A / 2 - 1.06 * dt A l
      --> s : psd 520 fun i j => (if i = j then dt A l / dw A l i else 0) - (min (dg i) (dg j) ^ (2 * l + 1) / (2 * ↑l + 1) - ∑ k ∈ Finset.range (dm A l), (db A l j k * dM A l i k + db A l i k * dN A l j k))
      refine ⟨⟨520, dg, dv A, dw A l, db A l, dt A l, p, q, by simp [dg], monotone_nat_of_le_succ fun n => by simp [dg, Finset.sum_range_succ], fun _ => ra_pos _,
        fun i hi => ⟨le_max_of_le_right (by norm_num), r i hi⟩, fun i _ r x y => ?_, fun r x => ?_, s⟩⟩
      --> i : ℕ;  x✝ : i < 520;  r : ℝ;  x : dg i < r;  y : r ≤ dg (i + 1)  ⊢ -dv A i ≤ V A r
      · have : _ ≤ dv A i := le_max_left _ _
        --> this : gA A - lowB A 9 (-8) (dg i) (dg (i + 1)) ≤ dv A i
        simp only [V]; /-> ⊢ -dv A i ≤ 9 * vlR A r + -8 * vuR A r - gA A -/ linarith [lowB_le ⟨gp i, (gp i).trans_lt x, x.le, .inr y⟩ A 9 (-8)]
      --> r : ℝ;  x : dg 520 < r  ⊢ 0 ≤ V A r
      · simp only [V]; /-> ⊢ 0 ≤ 9 * vlR A r + -8 * vuR A r - gA A -/ linarith [lowB_le ⟨gp _, (gp _).trans_lt x, x.le, .inl rfl⟩ A 9 (-8), (b A hA).2]
    --> l : ℕ;  hl : l < 5;  j : ℕ;  hj : j < dm A l;  e : Fin 3 → ℕ;  he : ∑ k, e k = l
    --> ⊢ ∫ (x : Space), gto (ra (dr A l j)) (ctr A) e x * u x = 0
    · rw [Fin.sum_univ_three] at he; subst he
      --> hl : e 0 + e 1 + e 2 < 5;  hj : j < dm A (e 0 + e 1 + e 2)
      --> ⊢ ∫ (x : Space), gto (ra (dr A (e 0 + e 1 + e 2) j)) (ctr A) e x * u x = 0
      obtain ⟨p, q, r, x, y, z⟩ := c A hA (e 0) (by omega) (e 1) (by omega) (e 2) (by omega) j hj
      --> p : dF A j (e 0) (e 1) (e 2) < nF;  q : br (dF A j (e 0) (e 1) (e 2)) = dr A (e 0 + e 1 + e 2) j
      --> r : rA (dr A (e 0 + e 1 + e 2) j) = A;  x : bl (dF A j (e 0) (e 1) (e 2)) 0 = e 0
      --> y : bl (dF A j (e 0) (e 1) (e 2)) 1 = e 1;  z : bl (dF A j (e 0) (e 1) (e 2)) 2 = e 2
      rw [← o _ p, bf, gt3, q, r]; ic v; congr 2; ext k; fin_cases k; /-> v : Space  ⊢ e ((fun i => i) ⟨0, ⋯⟩) = bl (dF A j (e 0) (e 1) (e 2)) ↑((fun i => i) ⟨0, ⋯⟩) -/ exacts [x.symm, y.symm, z.symm]
  have s := Finset.sum_nonneg fun A hA => k A (Finset.mem_range.1 hA)
  --> s : 0 ≤ ∑ i ∈ Finset.range 5, (thA i * ((∫ (x : Space), gradSq u x) / 2) + ∫ (x : Space), V i ‖x - ctr i‖ * u x ^ 2)
  have iv (W : Space → ℝ) (h : Weight W) : Integrable fun x => W x * u x ^ 2 := by fp
  have e (x) : (∑ A ∈ Finset.range (5),  V A ‖x - ctr A‖ * u x ^ 2) = 9 * (vL x * u x ^ 2) - 8 * (vU x * u x ^ 2) - gam * u x ^ 2 := by
    simp only [← Finset.sum_mul, V, Finset.sum_sub_distrib, Finset.sum_add_distrib, ← Finset.mul_sum, eU, eL, gam]; /-> ⊢ (9 * ∑ i ∈ Finset.range 5, vlR i ‖x - ctr i‖ + -8 * ∑ i ∈ Finset.range 5, vuR i ‖x - ctr i‖ - ∑ x ∈ Finset.range 5, gA x) * u x ^ 2 = 9 * ((∑ i ∈ Finset.range 5, vlR i ‖x - ctr i‖) * u x ^ 2) - 8 * ((∑ i ∈ Finset.range 5, vuR i ‖x - ctr i‖) * u x ^ 2) - (∑ x ∈ Finset.range 5, gA x) * u x ^ 2 -/ ring
  rw [Finset.sum_add_distrib, ← Finset.sum_mul, ← integral_finsetSum _ fun A _ => iv _ (w A)] at s
  --> s : 0 ≤ (∑ i ∈ Finset.range 5, thA i) * ((∫ (x : Space), gradSq u x) / 2) + ∫ (a : Space), ∑ i ∈ Finset.range 5, V i ‖a - ctr i‖ * u a ^ 2
  simp only [e] at s; simp (disch := fp) only [integral_sub, integral_const_mul] at s
  --> s : 0 ≤ … + (((9 * ∫ (a : Space), vL a * u a ^ 2) - 8 * ∫ (a : Space), vU a * u a ^ 2) - gam * ∫ (a : Space), u a ^ 2)
  rw [form₁_self (by fp) hu, form₁_self (by fp) hu]
  --> ⊢ gam * ∫ (x : Space), u x ^ 2 ≤ 9 * ((∫ (x : Space), gradSq u x) / 2 + ∫ (x : Space), vL x * u x ^ 2) - 8 * ((∫ (x : Space), gradSq u x) / 2 + ∫ (x : Space), vU x * u x ^ 2)
  have g : 0 ≤ ∫ x, gradSq u x := integral_nonneg fun x => by simp only [Pi.zero_apply, gradSq]; /-> x : Space  ⊢ 0 ≤ ∑ k, pd (unit k) u x ^ 2 -/ positivity
  linarith [mul_le_mul_of_nonneg_right d g]
end

end W
end
end

-- Module Bi
section
noncomputable section
namespace W
open QM Numerics Real Filter Topology
set_option maxHeartbeats 1000000
theorem vsa_p (w) : 0 ≤ vsa w := add_nonneg (vua_p _) (vua_p _)
theorem vuL_eq (p q l m n) : vuL p q l m n = slow 62 vuc vua vuC p q l m n := by
  simp only [vuL]; split_ifs with h
  --> h : iap (iaz (iao p q + cix l m n)) = p ∧ iaq (iaz (iao p q + cix l m n)) = q ∧ ial 0 (iao p q + cix l m n) = l ∧ ial 1 (iao p q + cix l m n) = m ∧ ial 2 (iao p q + cix l m n) = n
  --> ⊢ vuT (iao p q + cix l m n) = slow 62 vuc vua vuC p q l m n
  · obtain ⟨a, b, c, d, e⟩ := h
    --> a : iap (iaz (iao p q + cix l m n)) = p;  b : iaq (iaz (iao p q + cix l m n)) = q
    --> c : ial 0 (iao p q + cix l m n) = l;  d : ial 1 (iao p q + cix l m n) = m
    --> e : ial 2 (iao p q + cix l m n) = n
    simp only [vuT, vuK, vuh, a, b, c, d, e]; /-> ⊢ ∑ x ∈ Finset.range 62, wE l (1 / (2 * (vua x + ra q + ra p))) (wU p q 0) (vuu (rA q) 0 x) (wE m (1 / (2 * (vua x + ra q + ra p))) (wU p q 1) (vuu (rA q) 1 x) (wE n (1 / (2 * (vua x + ra q + ra p))) (wU p q 2) (vuu (rA q) 2 x) (wK p q (vuc x) (vua x) (vud x (rA p)) (vud x (rA q))))) = slow 62 vuc vua vuC p q l m n -/ rfl
  --> h : ¬(iap (iaz (iao p q + cix l m n)) = p ∧ iaq (iaz (iao p q + cix l m n)) = q ∧ ial 0 (iao p q + cix l m n) = l ∧ ial 1 (iao p q + cix l m n) = m ∧ ial 2 (iao p q + cix l m n) = n)
  --> ⊢ vuS p q l m n = slow 62 vuc vua vuC p q l m n
  · rfl
theorem vuP_eq (i q l) : ∫ x, GW 62 vuc vua vuC x * (bf i x * gt3 q l x) = vuP i q (l 0) (l 1) (l 2) := by
  simp only [vuP, vuL_eq]; /-> ⊢ … = ∑ x ∈ Finset.range (bl i 0 + 1), bc (rA (br i)) (rA q) 0 (bl i 0) x * ∑ x_1 ∈ Finset.range (bl i 1 + 1), bc (rA (br i)) (rA q) 1 (bl i 1) x_1 * ∑ x_2 ∈ Finset.range (bl i 2 + 1), bc (rA (br i)) (rA q) 2 (bl i 2) x_2 * slow 62 vuc vua vuC (br i) q (l 0 + x) (l 1 + x_1) (l 2 + x_2) -/ exact GW_int _ _ vua_p _ _ _ _ _
theorem vlL_eq (p q l m n) : vlL p q l m n = slow 230 vlc vla vlC p q l m n := by
  simp only [vlL]; split_ifs with h
  --> h : ibp (ibz (ibo p q + cix l m n)) = p ∧ ibq (ibz (ibo p q + cix l m n)) = q ∧ ibl 0 (ibo p q + cix l m n) = l ∧ ibl 1 (ibo p q + cix l m n) = m ∧ ibl 2 (ibo p q + cix l m n) = n
  --> ⊢ vlT (ibo p q + cix l m n) = slow 230 vlc vla vlC p q l m n
  · obtain ⟨a, b, c, d, e⟩ := h
    --> a : ibp (ibz (ibo p q + cix l m n)) = p;  b : ibq (ibz (ibo p q + cix l m n)) = q
    --> c : ibl 0 (ibo p q + cix l m n) = l;  d : ibl 1 (ibo p q + cix l m n) = m
    --> e : ibl 2 (ibo p q + cix l m n) = n
    simp only [vlT, vlK, vlh, a, b, c, d, e]; /-> ⊢ ∑ x ∈ Finset.range 230, wE l (1 / (2 * (vla x + ra q + ra p))) (wU p q 0) (vlu (rA q) 0 x) (wE m (1 / (2 * (vla x + ra q + ra p))) (wU p q 1) (vlu (rA q) 1 x) (wE n (1 / (2 * (vla x + ra q + ra p))) (wU p q 2) (vlu (rA q) 2 x) (wK p q (vlc x) (vla x) (vld x (rA p)) (vld x (rA q))))) = slow 230 vlc vla vlC p q l m n -/ rfl
  --> h : ¬(ibp (ibz (ibo p q + cix l m n)) = p ∧ ibq (ibz (ibo p q + cix l m n)) = q ∧ ibl 0 (ibo p q + cix l m n) = l ∧ ibl 1 (ibo p q + cix l m n) = m ∧ ibl 2 (ibo p q + cix l m n) = n)
  --> ⊢ vlS p q l m n = slow 230 vlc vla vlC p q l m n
  · rfl
theorem vlP_eq (i q l) : ∫ x, GW 230 vlc vla vlC x * (bf i x * gt3 q l x) = vlP i q (l 0) (l 1) (l 2) := by
  simp only [vlP, vlL_eq]; /-> ⊢ … = ∑ x ∈ Finset.range (bl i 0 + 1), bc (rA (br i)) (rA q) 0 (bl i 0) x * ∑ x_1 ∈ Finset.range (bl i 1 + 1), bc (rA (br i)) (rA q) 1 (bl i 1) x_1 * ∑ x_2 ∈ Finset.range (bl i 2 + 1), bc (rA (br i)) (rA q) 2 (bl i 2) x_2 * slow 230 vlc vla vlC (br i) q (l 0 + x) (l 1 + x_1) (l 2 + x_2) -/ exact GW_int _ _ vla_p _ _ _ _ _
theorem vsL_eq (p q l m n) : vsL p q l m n = slow 1953 vsc vsa vsC p q l m n := by
  simp only [vsL]; split_ifs with h
  --> h : ibp (ibz (ibo p q + cix l m n)) = p ∧ ibq (ibz (ibo p q + cix l m n)) = q ∧ ibl 0 (ibo p q + cix l m n) = l ∧ ibl 1 (ibo p q + cix l m n) = m ∧ ibl 2 (ibo p q + cix l m n) = n
  --> ⊢ vsT (ibo p q + cix l m n) = slow 1953 vsc vsa vsC p q l m n
  · obtain ⟨a, b, c, d, e⟩ := h
    --> a : ibp (ibz (ibo p q + cix l m n)) = p;  b : ibq (ibz (ibo p q + cix l m n)) = q
    --> c : ibl 0 (ibo p q + cix l m n) = l;  d : ibl 1 (ibo p q + cix l m n) = m
    --> e : ibl 2 (ibo p q + cix l m n) = n
    simp only [vsT, vsK, vsh, a, b, c, d, e]; /-> ⊢ ∑ x ∈ Finset.range 1953, wE l (1 / (2 * (vsa x + ra q + ra p))) (wU p q 0) (vsu (rA q) 0 x) (wE m (1 / (2 * (vsa x + ra q + ra p))) (wU p q 1) (vsu (rA q) 1 x) (wE n (1 / (2 * (vsa x + ra q + ra p))) (wU p q 2) (vsu (rA q) 2 x) (wK p q (vsc x) (vsa x) (vsd x (rA p)) (vsd x (rA q))))) = slow 1953 vsc vsa vsC p q l m n -/ rfl
  --> h : ¬(ibp (ibz (ibo p q + cix l m n)) = p ∧ ibq (ibz (ibo p q + cix l m n)) = q ∧ ibl 0 (ibo p q + cix l m n) = l ∧ ibl 1 (ibo p q + cix l m n) = m ∧ ibl 2 (ibo p q + cix l m n) = n)
  --> ⊢ vsS p q l m n = slow 1953 vsc vsa vsC p q l m n
  · rfl
theorem vsP_eq (i q l) : ∫ x, GW 1953 vsc vsa vsC x * (bf i x * gt3 q l x) = vsP i q (l 0) (l 1) (l 2) := by
  simp only [vsP, vsL_eq]; /-> ⊢ … = ∑ x ∈ Finset.range (bl i 0 + 1), bc (rA (br i)) (rA q) 0 (bl i 0) x * ∑ x_1 ∈ Finset.range (bl i 1 + 1), bc (rA (br i)) (rA q) 1 (bl i 1) x_1 * ∑ x_2 ∈ Finset.range (bl i 2 + 1), bc (rA (br i)) (rA q) 2 (bl i 2) x_2 * slow 1953 vsc vsa vsC (br i) q (l 0 + x) (l 1 + x_1) (l 2 + x_2) -/ exact GW_int _ _ vsa_p _ _ _ _ _
theorem gprod {a b : ℝ} (ha : 0 ≤ a) (hb : 0 ≤ b) (A B x : ℝ) : a * (x - A) ^ 2 + b * (x - B) ^ 2 = sdv (a * b) (a + b) * (A - B) ^ 2 + (a + b) * (x - sdv (a * A + b * B) (a + b)) ^ 2 := by
  unfold sdv; split_ifs with h
  --> h : a + b = 0  ⊢ a * (x - A) ^ 2 + b * (x - B) ^ 2 = 0 * (A - B) ^ 2 + (a + b) * (x - 0) ^ 2
  · simp [show a = 0 by linarith, show b = 0 by linarith]
  --> h : ¬a + b = 0
  --> ⊢ a * (x - A) ^ 2 + b * (x - B) ^ 2 = a * b / (a + b) * (A - B) ^ 2 + (a + b) * (x - (a * A + b * B) / (a + b)) ^ 2
  · field_simp; /-> ⊢ (a * (x - A) ^ 2 + b * (x - B) ^ 2) * (a + b) = a * b * (A - B) ^ 2 + (x * (a + b) - (a * A + b * B)) ^ 2 -/ ring
theorem vU_sq (x) : GW 1953 vsc vsa vsC x = vU x * vU x := by
  let f := fun w => vuc w * exp (-vua w * ‖x - !₂[vuC w 0, vuC w 1, vuC w 2]‖ ^ 2)
  have N (a b c : ℝ) : ‖x - !₂[a, b, c]‖ ^ 2 = (x 0 - a) ^ 2 + (x 1 - b) ^ 2 + (x 2 - c) ^ 2 := nsq _ _
  trans ∑ z ∈ Finset.range (1953),  vsm z * (f (fa 31 z) * f (fb 31 z))
  --> ⊢ GW 1953 vsc vsa vsC x = ∑ z ∈ Finset.range 1953, vsm z * (f (fa 31 z) * f (fb 31 z))
  · unfold GW; sc z hz
    --> z : ℕ;  hh✝ : z ∈ Finset.range 1953;  hz : z < 1953
    --> ⊢ vsc z * rexp (-vsa z * ‖x - !₂[vsC z 0, vsC z 1, vsC z 2]‖ ^ 2) = vsm z * (f (fa 31 z) * f (fb 31 z))
    simp only [f, vsc, N, vsC, vsa]; generalize fa 31 z = i; generalize fb 31 z = j
    --> i j : ℕ  ⊢ (long)
    have k (m c d p q r s : ℝ) (h : p + q = r + s) : m * c * d * exp p * exp q = m * (c * exp r * (d * exp s)) := by
      rw [mul_assoc, ← exp_add, h, exp_add]; /-> ⊢ m * c * d * (rexp r * rexp s) = m * (c * rexp r * (d * rexp s)) -/ ring
    apply k
    have g := fun k y => gprod (vua_p i) (vua_p j) (vuC i k) (vuC j k) y
    --> g : ∀ (k : ℕ) (y : ℝ), vua i * (y - vuC i k) ^ 2 + vua j * (y - vuC j k) ^ 2 = sdv (vua i * vua j) (vua i + vua j) * (vuC i k - vuC j k) ^ 2 + (vua i + vua j) * (y - sdv (vua i * vuC i k + vua j * vuC j k) (vua i + vua j)) ^ 2
    --> ⊢ (long)
    simp only [nD, S3, vuC] at g ⊢; /-> g : ∀ (k : ℕ) (y : ℝ), vua i * (y - nX (vuA i) k) ^ 2 + vua j * (y - nX (vuA j) k) ^ 2 = sdv (vua i * vua j) (vua i + vua j) * (nX (vuA i) k - nX (vuA j) k) ^ 2 + (vua i + vua j) * (y - sdv (vua i * nX (vuA i) k + vua j * nX (vuA j) k) (vua i + vua j)) ^ 2  ⊢ (long) -/ linear_combination g 0 (x 0) + g 1 (x 1) + g 2 (x 2)
  --> ⊢ ∑ z ∈ Finset.range 1953, vsm z * (f (fa 31 z) * f (fb 31 z)) = vU x * vU x
  · rw [show vU x = ∑ w ∈ Finset.range (62),  f w from rfl, Finset.sum_mul_sum]; simp only [vsm, Finset.sum_mul]
    --> ⊢ ∑ z ∈ Finset.range 1953, ∑ x ∈ Finset.range 62, ∑ i ∈ Finset.range 62, dl (fi 31 x i) z * (f (fa 31 z) * f (fb 31 z)) = ∑ i ∈ Finset.range 62, ∑ j ∈ Finset.range 62, f i * f j
    rw [Finset.sum_comm]; sc i hi; rw [Finset.sum_comm]; sc j hj
    --> i : ℕ;  hh✝¹ : i ∈ Finset.range 62;  hi : i < 62;  j : ℕ;  hh✝ : j ∈ Finset.range 62;  hj : j < 62
    --> ⊢ ∑ x ∈ Finset.range 1953, dl (fi 31 i j) x * (f (fa 31 x) * f (fb 31 x)) = f i * f j
    have l : fi 31 i j < 1953 := fi_lt 31 hi hj
    rw [← fold 31 (fun i j => f i * f j) (by intros; exact mul_comm _ _) hi hj]; /-> ⊢ … = f (fa 31 (fi 31 i j)) * f (fb 31 (fi 31 i j)) -/ simp [dl, l]
def tb (j : ℕ) : Space → ℝ := lc 7 (lco j) fun t => gt3 (br j) (lpw j t)
@[fun_prop] theorem tb_r (j) : Rapid (tb j) := rapid_lc _ _ fun _ => gt3_r _ _
theorem tb_eq (j x) : lap (bf j) x = -2 * tb j x := by
  rw [bf, gt3, lap_gto]
  --> ⊢ (fun x => ∑ k, (↑(bl j ↑k) * (↑(bl j ↑k) - 1) * gto (ra (br j)) (ctr (rA (br j))) (Function.update (fun k => bl j ↑k) k (bl j ↑k - 2)) x - 2 * ra (br j) * (2 * ↑(bl j ↑k) + 1) * gto (ra (br j)) (ctr (rA (br j))) (fun k => bl j ↑k) x + 4 * ra (br j) ^ 2 * gto (ra (br j)) (ctr (rA (br j))) (Function.update (fun k => bl j ↑k) k (bl j ↑k + 2)) x)) x = -2 * tb j x
  simp [tb, lc, Finset.sum_range_succ, Fin.sum_univ_three, gt3, gto, Fin.prod_univ_three, lco, lpw]; ring
theorem form_b {V u} (w : Weight V) (hu : Trial u) (j) : form₁ V u (bf j) = (∫ x, u x * tb j x) + ∫ x, V x * (u x * bf j x) := by
  have t := bf_t j
  --> t : Trial (bf j)
  rw [form₁_eq w hu t]; congr 1
  --> ⊢ ∑ k, (∫ (x : Space), pd (unit k) u x * pd (unit k) (bf j) x) / 2 = ∫ (x : Space), u x * tb j x
  have T : ∀ v, Trial (pd (unit v) (bf j)) := trial_pd_gto (ra_pos _)
  have k (v) : ∫ x, pd (unit v) u x * pd (unit v) (bf j) x = -∫ x, pd (unit v) (pd (unit v) (bf j)) x * u x := by
    rw [← by_parts (T v).tempered hu]; ic x; /-> x : Space  ⊢ pd (unit v) u x * pd (unit v) (bf j) x = pd (unit v) (bf j) x * pd (unit v) u x -/ ring
  simp only [k]; rw [← Finset.sum_div, Finset.sum_neg_distrib, ← integral_finsetSum _ (fun v _ => (show ∀ F : Space → ℝ, Rapid F → Integrable fun x => F x * u x by fp) _ (Rapid.pd (T v) _)), ← integral_neg, ← integral_div]
  --> ⊢ ∫ (a : Space), (-∑ i, pd (unit i) (pd (unit i) (bf j)) a * u a) / 2 = ∫ (x : Space), u x * tb j x
  ic x; rw [← Finset.sum_mul, ← lap, tb_eq]; /-> x : Space  ⊢ -(-2 * tb j x * u x) / 2 = u x * tb j x -/ ring
theorem bT_eq (i j) : ∫ x, bf i x * tb j x = bT i j := by
  rw [tb, int_lc' _ _ (fun _ => gt3_r _ _) (bf_r i)]; /-> ⊢ ∑ i_1 ∈ Finset.range 7, lco j i_1 * ∫ (x : Space), bf i x * gt3 (br j) (lpw j i_1) x = bT i j -/ simp only [bf, ov_eq, bT]
theorem bH_eq (i j) : form₁ vU (bf i) (bf j) = bH i j := by
  rw [form_b (by fp) (bf_t i), bT_eq, bH, ← vuP_eq]; /-> ⊢ bT i j + ∫ (x : Space), vU x * (bf i x * bf j x) = bT i j + ∫ (x : Space), GW 62 vuc vua vuC x * (bf i x * gt3 (br j) (bl j) x) -/ rfl
def Hb (j : ℕ) (x : Space) : ℝ := tb j x + vU x * bf j x
@[fun_prop] theorem Hb_r (j) : Rapid (Hb j) := by unfold Hb; /-> ⊢ Rapid fun x => tb j x + vU x * bf j x -/ fp
theorem form_H {u} (hu : Trial u) (j) : form₁ vU u (bf j) = ∫ x, Hb j x * u x := by
  rw [form_b (by fp) hu, ← integral_add (by fp) (by fp)]; ic x; unfold Hb; /-> x : Space  ⊢ u x * tb j x + vU x * (u x * bf j x) = (tb j x + vU x * bf j x) * u x -/ ring
theorem form_c {V u v} (w : Weight V) (a : Trial u) (b : Trial v) : form₁ V u v = form₁ V v u := by
  rw [form₁_eq w a b, form₁_eq w b a]; /-> ⊢ ∑ k, (∫ (x : Space), pd (unit k) u x * pd (unit k) v x) / 2 + ∫ (x : Space), V x * (u x * v x) = ∑ k, (∫ (x : Space), pd (unit k) v x * pd (unit k) u x) / 2 + ∫ (x : Space), V x * (v x * u x) -/ simp only [mul_comm]
theorem bA_eq (i j) : bA i j = 9 / 8 * form₁ vL (bf i) (bf j) - form₁ vU (bf i) (bf j) / 8 - (∫ x, Hb i x * Hb j x) / gam := by
  have a (i j) : bTV i j = ∫ x, vU x * bf i x * tb j x := by
    rw [tb, int_lc' _ _ (fun _ => gt3_r _ _) (by fp), bTV]; /-> ⊢ ∑ t ∈ Finset.range 7, lco j t * vuP i (br j) (lpw j t 0) (lpw j t 1) (lpw j t 2) = ∑ i_1 ∈ Finset.range 7, lco j i_1 * ∫ (x : Space), vU x * bf i x * gt3 (br j) (lpw j i_1) x -/ simp only [← vuP_eq, mul_assoc, vU]
  have b (i j) : bTT i j = ∫ x, tb i x * tb j x := by
    rw [tb, int_lc _ _ (fun _ => gt3_r _ _) (tb_r j), bTT]; sc s hs
    --> s : ℕ;  hh✝ : s ∈ Finset.range 7;  hs : s < 7
    --> ⊢ lco i s * ∑ t ∈ Finset.range 7, lco j t * ∏ k ∈ Finset.range 3, ov1 (br i) (br j) k (lpw i s k) (lpw j t k) = lco i s * ∫ (x : Space), gt3 (br i) (lpw i s) x * tb j x
    rw [tb, int_lc' _ _ (fun _ => gt3_r _ _) (gt3_r _ _)]; /-> ⊢ … = lco i s * ∑ i_1 ∈ Finset.range 7, lco j i_1 * ∫ (x : Space), gt3 (br i) (lpw i s) x * gt3 (br j) (lpw j i_1) x -/ simp only [ov_eq]
  have c (i j) : bA0 i j = 9 / 8 * form₁ vL (bf i) (bf j) - form₁ vU (bf i) (bf j) / 8 - (∫ x, Hb i x * Hb j x) / gam := by
    rw [bA0, bH_eq, form_b (by fp) (bf_t i), bT_eq, ← vlP_eq, ← vsP_eq, a, a, b, ← bf, ← vL]; simp only [vU_sq]
    --> ⊢ 9 / 8 * (bT i j + ∫ (x : Space), vL x * (bf i x * bf j x)) - bH i j / 8 - ((((∫ (x : Space), tb i x * tb j x) + ∫ (x : Space), vU x * bf i x * tb j x) + ∫ (x : Space), vU x * bf j x * tb i x) + ∫ (x : Space), vU x * vU x * (bf i x * bf j x)) / gam = 9 / 8 * (bT i j + ∫ (x : Space), vL x * (bf i x * bf j x)) - bH i j / 8 - …
    rw [← integral_add (by fp) (by fp), ← integral_add (by fp) (by fp), ← integral_add (by fp) (by fp)]
    --> ⊢ … - (∫ (a : Space), tb i a * tb j a + vU a * bf i a * tb j a + vU a * bf j a * tb i a + vU a * vU a * (bf i a * bf j a)) / gam = …
    congr 2; ic x; unfold Hb; /-> x : Space  ⊢ tb i x * tb j x + vU x * bf i x * tb j x + vU x * bf j x * tb i x + vU x * vU x * (bf i x * bf j x) = (tb i x + vU x * bf i x) * (tb j x + vU x * bf j x) -/ ring
  unfold bA bA1; split_ifs
  --> h✝ : br j ≤ br i
  --> ⊢ bA0 i j = 9 / 8 * form₁ vL (bf i) (bf j) - form₁ vU (bf i) (bf j) / 8 - (∫ (x : Space), Hb i x * Hb j x) / gam
  · exact c i j
  --> h✝¹ : ¬br j ≤ br i;  h✝ : br i ≤ br j
  --> ⊢ bA0 j i = 9 / 8 * form₁ vL (bf i) (bf j) - form₁ vU (bf i) (bf j) / 8 - (∫ (x : Space), Hb i x * Hb j x) / gam
  · rw [c, form_c (V := vL) (by fp) (bf_t i) (bf_t j), form_c (V := vU) (by fp) (bf_t i) (bf_t j)]; /-> ⊢ 9 / 8 * form₁ vL (bf j) (bf i) - form₁ vU (bf j) (bf i) / 8 - (∫ (x : Space), Hb j x * Hb i x) / gam = 9 / 8 * form₁ vL (bf j) (bf i) - form₁ vU (bf j) (bf i) / 8 - … -/ simp only [mul_comm]
  --> h✝¹ : ¬br j ≤ br i;  h✝ : ¬br i ≤ br j
  --> ⊢ 0 = 9 / 8 * form₁ vL (bf i) (bf j) - form₁ vU (bf i) (bf j) / 8 - (∫ (x : Space), Hb i x * Hb j x) / gam
  · omega

end W
end
end

-- Module Tw
section
noncomputable section
namespace W
open QM Numerics Real Filter Topology
set_option maxHeartbeats 1000000
open Fock
def g1 (Ψ : Fock) (f g : Space → ℝ) : ℝ := ∑ s ∈ Finset.range (2),  inner ℝ (destroy s f Ψ) (destroy s g Ψ)
def g2 (Ψ : Fock) (f f' g g' : Space → ℝ) : ℝ := ∑ s ∈ Finset.range (2), ∑ t ∈ Finset.range (2),  inner ℝ (destroy t f' (destroy s f Ψ)) (destroy t g' (destroy s g Ψ))
def ten (f g : Space → ℝ) (y : Config 2) : ℝ := f (y 0) * g (y 1)
@[fun_prop] theorem rapid_ten {f g} (a : Rapid f) (b : Rapid g) : Rapid (ten f g) := by unfold ten; fp
theorem g2_lc (Ψ f g n c) {F : ℕ → Space → ℝ} (h : ∀ i, Rapid (F i)) :
    g2 Ψ f g (lc n c F) (lc n c F) = ∑ i ∈ Finset.range (n), ∑ j ∈ Finset.range (n),  c i * c j * g2 Ψ f g (F i) (F j) := by
  have e (s Φ) : destroy s (lc n c F) Φ = ∑ i ∈ Finset.range (n),  c i • destroy s (F i) Φ := destroy_sum s Φ (fun i _ => h i) c
  have k (v s t) : inner ℝ v (destroy t (lc n c F) (destroy s (lc n c F) Ψ)) = ∑ i ∈ Finset.range (n), ∑ j ∈ Finset.range (n),  c i * c j * inner ℝ v (destroy t (F j) (destroy s (F i) Ψ)) := by
    rw [e s Ψ, map_sum]; simp only [map_smul]; /-> ⊢ inner ℝ v (∑ x ∈ Finset.range n, c x • (destroy t (lc n c F)) ((destroy s (F x)) Ψ)) = … -/ simp only [e, inner_sum, real_inner_smul_right, Finset.mul_sum, mul_assoc]
  simp only [g2, k, Finset.sum_range_succ, Finset.sum_range_zero, zero_add, mul_add, Finset.sum_add_distrib]
theorem tail (Ψ) {x p : Space → ℝ} (A) (hx : Rapid x) (hp : Rapid p) (s : ℝ) {l : ℝ} (hl : 0 < l) :
    s * g2 Ψ A A p p - s ^ 2 * (∫ y, (x y + p y) * (x y + p y)) / (4 * l) * g2 Ψ A A A A ≤
    s * g2 Ψ A A x x + l * g1 Ψ (fun y => x y - p y) (fun y => x y - p y) := by
  have e (c : ℝ) (t Φ) : destroy t (fun y => x y + c * p y) Φ = destroy t x Φ + c • destroy t p Φ := by
    simpa using destroy_sum t Φ (I := Finset.univ) (F := ![x, p]) (by simp [hx, hp]) ![1, c]
  have e1 := e 1; have e2 := e (-1)
  --> e1 : ∀ (t : ℕ) (Φ : Fock), (destroy t fun y => x y + 1 * p y) Φ = (destroy t x) Φ + 1 • (destroy t p) Φ
  --> e2 : ∀ (t : ℕ) (Φ : Fock), (destroy t fun y => x y + -1 * p y) Φ = (destroy t x) Φ + -1 • (destroy t p) Φ
  simp only [one_mul, one_smul, neg_mul, neg_smul, ← sub_eq_add_neg] at e1 e2
  --> e1 : ∀ (t : ℕ) (Φ : Fock), (destroy t fun y => x y + p y) Φ = (destroy t x) Φ + (destroy t p) Φ
  --> e2 : ∀ (t : ℕ) (Φ : Fock), (destroy t fun y => x y - p y) Φ = (destroy t x) Φ - (destroy t p) Φ
  have z (t v) : inner ℝ (destroy t A (destroy t A Ψ)) v = 0 := by
    have := congrArg (inner ℝ (destroy t A (destroy t A Ψ))) (destroy_destroy (f := A) (g := A) t t Ψ)
    --> this : inner ℝ ((destroy t A) ((destroy t A) Ψ)) ((destroy t A) ((destroy t A) Ψ)) = inner ℝ ((destroy t A) ((destroy t A) Ψ)) (-(destroy t A) ((destroy t A) Ψ))
    rw [inner_neg_right] at this
    --> this : … = -inner ℝ ((destroy t A) ((destroy t A) Ψ)) ((destroy t A) ((destroy t A) Ψ))
    have k := real_inner_mul_inner_self_le (destroy t A (destroy t A Ψ)) v
    --> k : inner ℝ ((destroy t A) ((destroy t A) Ψ)) v * inner ℝ ((destroy t A) ((destroy t A) Ψ)) v ≤ inner ℝ ((destroy t A) ((destroy t A) Ψ)) ((destroy t A) ((destroy t A) Ψ)) * inner ℝ v v
    rw [CharZero.eq_neg_self_iff.1 this, zero_mul] at k
    --> k : inner ℝ ((destroy t A) ((destroy t A) Ψ)) v * inner ℝ ((destroy t A) ((destroy t A) Ψ)) v ≤ 0
    exact mul_self_eq_zero.1 (le_antisymm k (mul_self_nonneg _))
  obtain ⟨m, rfl⟩ : ∃ m, s = 2 * l * m := ⟨s / (2 * l), by field_simp⟩
  --> ⊢ 2 * l * m * g2 Ψ A A p p - ((2 * l * m) ^ 2 * …) / (4 * l) * g2 Ψ A A A A ≤ 2 * l * m * g2 Ψ A A x x + …
  have q (B : ℝ) : (2 * l * m) ^ 2 * B / (4 * l) = l * m ^ 2 * B := by field_simp; /-> ⊢ 2 ^ 2 * m ^ 2 * B = m ^ 2 * B * 4 -/ ring
  have k (t) (v Φ : Fock) : 0 ≤ l * (inner ℝ v v + 2 * m * inner ℝ Φ (destroy t x v + destroy t p v) + m ^ 2 * (∫ y, (x y + p y) * (x y + p y)) * inner ℝ Φ Φ) := by
    refine mul_nonneg hl.le ?_
    --> ⊢ 0 ≤ inner ℝ v v + 2 * m * inner ℝ Φ ((destroy t x) v + (destroy t p) v) + (m ^ 2 * ∫ (y : Space), (x y + p y) * (x y + p y)) * inner ℝ Φ Φ
    rw [← e1]
    --> ⊢ 0 ≤ inner ℝ v v + 2 * m * inner ℝ Φ ((destroy t fun y => x y + p y) v) + …
    have hb : Rapid fun y => x y + p y := by fp
    have a := real_inner_self_nonneg (x := m • create t (fun y => x y + p y) Φ + v)
    --> a : 0 ≤ inner ℝ (m • (create t fun y => x y + p y) Φ + v) (m • (create t fun y => x y + p y) Φ + v)
    rw [real_inner_add_add_self] at a
    --> a : 0 ≤ inner ℝ (m • (create t fun y => x y + p y) Φ) (m • (create t fun y => x y + p y) Φ) + 2 * inner ℝ (m • (create t fun y => x y + p y) Φ) v + inner ℝ v v
    simp only [real_inner_smul_left, real_inner_smul_right, inner_create, destroy_create _ _ _ hb hb, if_true, inner_sub_right] at a
    --> a : 0 ≤ m * (m * ((∫ (y : Space), (x y + p y) * (x y + p y)) * inner ℝ Φ Φ - inner ℝ Φ ((create t fun y => x y + p y) ((destroy t fun y => x y + p y) Φ)))) + 2 * (m * inner ℝ Φ ((destroy t fun y => x y + p y) v)) + inner ℝ v v
    rw [real_inner_comm (create _ _ _) Φ, inner_create] at a
    --> a : 0 ≤ m * (m * (… - inner ℝ ((destroy t fun y => x y + p y) Φ) ((destroy t fun y => x y + p y) Φ))) + … + inner ℝ v v
    linarith [mul_nonneg (sq_nonneg m) (real_inner_self_nonneg (x := destroy t (fun y => x y + p y) Φ))]
  have a := k 1 (destroy 0 x Ψ - destroy 0 p Ψ) (destroy 1 A (destroy 0 A Ψ))
  --> a : 0 ≤ l * (inner ℝ ((destroy 0 x) Ψ - (destroy 0 p) Ψ) ((destroy 0 x) Ψ - (destroy 0 p) Ψ) + 2 * m * inner ℝ ((destroy 1 A) ((destroy 0 A) Ψ)) ((destroy 1 x) ((destroy 0 x) Ψ - (destroy 0 p) Ψ) + (destroy 1 p) ((destroy 0 x) Ψ - (destroy 0 p) Ψ)) + (m ^ 2 * ∫ (y : Space), (x y + p y) * (x y + p y)) * inner ℝ ((destroy 1 A) ((destroy 0 A) Ψ)) ((destroy 1 A) ((destroy 0 A) Ψ)))
  have b := k 0 (destroy 1 x Ψ - destroy 1 p Ψ) (destroy 0 A (destroy 1 A Ψ))
  --> b : 0 ≤ l * (inner ℝ ((destroy 1 x) Ψ - (destroy 1 p) Ψ) ((destroy 1 x) Ψ - (destroy 1 p) Ψ) + 2 * m * inner ℝ ((destroy 0 A) ((destroy 1 A) Ψ)) ((destroy 0 x) ((destroy 1 x) Ψ - (destroy 1 p) Ψ) + (destroy 0 p) ((destroy 1 x) Ψ - (destroy 1 p) Ψ)) + (m ^ 2 * ∫ (y : Space), (x y + p y) * (x y + p y)) * inner ℝ ((destroy 0 A) ((destroy 1 A) Ψ)) ((destroy 0 A) ((destroy 1 A) Ψ)))
  have sw (f g) := destroy_destroy (f := f) (g := g) 0 1 Ψ
  --> sw : ∀ (f g : Space → ℝ), (destroy 0 f) ((destroy 1 g) Ψ) = -(destroy 1 g) ((destroy 0 f) Ψ)
  simp only [q, g1, g2, Finset.sum_range_succ, Finset.sum_range_zero, z, inner_zero_left, e2, map_sub, sw, inner_add_right, inner_sub_right, inner_neg_left, inner_neg_right] at a b ⊢
  linarith
def Rep (Ψ : Fock) (F : (Config 2 → ℝ) → ℝ) (v : ℝ) : Prop := ∃ (ι : Type) (_ : Fintype ι) (c : ι → ℝ) (f g : ι → Bool → Space → ℝ),
  (∀ i b, Rapid (f i b) ∧ Rapid (g i b)) ∧ (∀ u, Test u → F u = ∑ i, c i * ((∫ y, ten (f i true) (g i true) y * u y) * ∫ y, ten (f i false) (g i false) y * u y)) ∧
  v = ∑ i, c i * g2 Ψ (f i true) (g i true) (f i false) (g i false)
theorem Rep.base (Ψ) {f g f' g' : Space → ℝ} (a : Rapid f) (b : Rapid g) (c : Rapid f') (d : Rapid g') :
    Rep Ψ (fun u => (∫ y, ten f g y * u y) * ∫ y, ten f' g' y * u y) (g2 Ψ f g f' g') :=
  ⟨Unit, inferInstance, 1, fun _ b => if b then f else f', fun _ b => if b then g else g', by simp [*], by simp, by simp⟩
theorem Rep.add {Ψ F G v w} (a : Rep Ψ F v) (b : Rep Ψ G w) (t : ℝ) : Rep Ψ (fun u => F u + t * G u) (v + t * w) := by
  obtain ⟨ι, _, c, f, g, a1, a2, rfl⟩ := a; obtain ⟨κ, _, d, f', g', b1, b2, rfl⟩ := b
  --> ι : Type;  w✝¹ : Fintype ι;  c : ι → ℝ;  f g : ι → Bool → Space → ℝ
  --> a1 : ∀ (i : ι) (b : Bool), Rapid (f i b) ∧ Rapid (g i b)
  --> a2 : ∀ (u : Config 2 → ℝ), Test u → F u = ∑ i, c i * ((∫ (y : Config 2), ten (f i true) (g i true) y * u y) * ∫ (y : Config 2), ten (f i false) (g i false) y * u y)
  --> κ : Type;  w✝ : Fintype κ;  d : κ → ℝ;  f' g' : κ → Bool → Space → ℝ
  --> b1 : ∀ (i : κ) (b : Bool), Rapid (f' i b) ∧ Rapid (g' i b)
  --> b2 : ∀ (u : Config 2 → ℝ), Test u → G u = ∑ i, d i * ((∫ (y : Config 2), ten (f' i true) (g' i true) y * u y) * ∫ (y : Config 2), ten (f' i false) (g' i false) y * u y)
  --> ⊢ Rep Ψ (fun u => F u + t * G u) (∑ i, c i * g2 Ψ (f i true) (g i true) (f i false) (g i false) + t * ∑ i, d i * g2 Ψ (f' i true) (g' i true) (f' i false) (g' i false))
  exact ⟨ι ⊕ κ, inferInstance, Sum.elim c (t * d ·), Sum.elim f f', Sum.elim g g', by rintro (i | i); /-> i : ι  ⊢ ∀ (b : Bool), Rapid (Sum.elim f f' (Sum.inl i) b) ∧ Rapid (Sum.elim g g' (Sum.inl i) b) -/ exacts [a1 i, b1 i],
    fun u h => by simp [a2 u h, b2 u h, Finset.mul_sum, mul_assoc], by simp [Finset.mul_sum, mul_assoc]⟩
theorem Rep.cg {Ψ F G v} (a : Rep Ψ F v) (e : ∀ u, Test u → G u = F u) : Rep Ψ G v := by
  obtain ⟨ι, _, c, f, g, a1, a2, a3⟩ := a
  --> ι : Type;  w✝ : Fintype ι;  c : ι → ℝ;  f g : ι → Bool → Space → ℝ
  --> a1 : ∀ (i : ι) (b : Bool), Rapid (f i b) ∧ Rapid (g i b)
  --> a2 : ∀ (u : Config 2 → ℝ), Test u → F u = ∑ i, c i * ((∫ (y : Config 2), ten (f i true) (g i true) y * u y) * ∫ (y : Config 2), ten (f i false) (g i false) y * u y)
  --> a3 : v = ∑ i, c i * g2 Ψ (f i true) (g i true) (f i false) (g i false)
  exact ⟨ι, _, c, f, g, a1, fun u h => (e u h).trans (a2 u h), a3⟩
theorem Rep.sum {Ψ} {F : ℕ → _} {v : ℕ → ℝ} (n) (c : ℕ → ℝ) (h : ∀ i, Rep Ψ (F i) (v i)) : Rep Ψ (fun u => ∑ i ∈ Finset.range (n),  c i * F i u) (∑ i ∈ Finset.range (n),  c i * v i) := by
  induction n with
  --> ⊢ Rep Ψ (fun u => ∑ i ∈ Finset.range 0, c i * F i u) (∑ i ∈ Finset.range 0, c i * v i)
  | zero => exact ⟨Empty, inferInstance, 0, 0, 0, by simp, by simp, by simp⟩
  --> ih : Rep Ψ (fun u => ∑ i ∈ Finset.range n, c i * F i u) (∑ i ∈ Finset.range n, c i * v i)
  --> ⊢ Rep Ψ (fun u => ∑ i ∈ Finset.range (n + 1), c i * F i u) (∑ i ∈ Finset.range (n + 1), c i * v i)
  | succ n ih => simp only [Finset.sum_range_succ]; /-> ⊢ Rep Ψ (fun u => ∑ i ∈ Finset.range n, c i * F i u + c n * F n u) (∑ i ∈ Finset.range n, c i * v i + c n * v n) -/ exact ih.add (h n) _
theorem Rep.sum1 {Ψ} {F : ℕ → _} {v : ℕ → ℝ} (n) (h : ∀ i, Rep Ψ (F i) (v i)) : Rep Ψ (fun u => ∑ i ∈ Finset.range (n),  F i u) (∑ i ∈ Finset.range (n),  v i) := by
  simpa using Rep.sum n 1 h
section
variable {ψ : Config 15 → ℝ} (hP : Pauli 8 ψ) (hψ : Test ψ)
include hP hψ
theorem Rep.lift {F v} (a : Rep (embed 8 ψ) F v) {w : ℝ → ℝ} (hw : ∀ n (i j : Fin n), Weight fun y : Config n => w ‖y i - y j‖)
    (h : ∀ u, Test u → F u ≤ ∫ y, w ‖y 0 - y 1‖ * u y ^ 2) : v ≤ 2 * ∑ i, ∑ j ∈ Finset.Iio i, ∫ x, w ‖x i - x j‖ * ψ x ^ 2 := by
  classical
  obtain ⟨ι, _, c, f, g, a1, a2, rfl⟩ := a
  --> ι : Type;  w✝ : Fintype ι;  c : ι → ℝ;  f g : ι → Bool → Space → ℝ
  --> a1 : ∀ (i : ι) (b : Bool), Rapid (f i b) ∧ Rapid (g i b)
  --> a2 : ∀ (u : Config 2 → ℝ), Test u → F u = ∑ i, c i * ((∫ (y : Config 2), ten (f i true) (g i true) y * u y) * ∫ (y : Config 2), ten (f i false) (g i false) y * u y)
  --> ⊢ ∑ i, c i * g2 (embed 8 ψ) (f i true) (g i true) (f i false) (g i false) ≤ …
  have e := sum_pairs_by_spin 8 fun i j : Fin 15 => ∫ x, w ‖x i - x j‖ * ψ x ^ 2
  --> e : ∑ i, ∑ j < i, ((∫ (x : Config 15), w ‖x i - x j‖ * ψ x ^ 2) + ∫ (x : Config 15), w ‖x j - x i‖ * ψ x ^ 2) = ∑ s ∈ Finset.range 2, ∑ t ∈ Finset.range 2, ∑ i with spin 8 i = s, ∑ j with spin 8 j = t ∧ j ≠ i, ∫ (x : Config 15), w ‖x i - x j‖ * ψ x ^ 2
  refine le_trans ?_ (e.symm.le.trans (le_of_eq ?_))
  --> ⊢ … ≤ ∑ s ∈ Finset.range 2, ∑ t ∈ Finset.range 2, ∑ i with spin 8 i = s, ∑ j with spin 8 j = t ∧ j ≠ i, …
  · simp only [g2, Finset.mul_sum]; rw [Finset.sum_comm]; sl s hs; rw [Finset.sum_comm]; sl t ht
    --> s : ℕ;  hh✝¹ : s ∈ Finset.range 2;  hs : s < 2;  t : ℕ;  hh✝ : t ∈ Finset.range 2;  ht : t < 2
    --> ⊢ ∑ x, c x * inner ℝ ((destroy t (g x true)) ((destroy s (f x true)) (embed 8 ψ))) ((destroy t (g x false)) ((destroy s (f x false)) (embed 8 ψ))) ≤ …
    have k (X : ι × Bool → ι × Bool → ℝ) : ∑ a : ι × Bool, ∑ b, (if b = (a.1, false) then (if a.2 then c a.1 else 0) else 0) * X a b = ∑ i, c i * X (i, true) (i, false) := by
      simp only [ite_mul, zero_mul, Finset.sum_ite_eq']; /-> ⊢ (∑ x, if (x.1, false) ∈ Finset.univ then if x.2 = true then c x.1 * X x (x.1, false) else 0 else 0) = ∑ i, c i * X (i, true) (i, false) -/ simp [Fintype.sum_prod_type]
    have := lift_pairs (I := Finset.univ) (M := fun a b : ι × Bool => if b = (a.1, false) then (if a.2 then c a.1 else 0) else 0)
      (f := fun a => f a.1 a.2) (g := fun a => g a.1 a.2) s t hP hψ (hw 2 0 1) (fun a _ => a1 _ _) (fun u hu _ => by
        --> u : (Fin 2 → Space) → ℝ;  hu : Test u;  x✝ : s = t → Pauli 2 u
        --> ⊢ ∑ a, ∑ b, (if b = (a.1, false) then if a.2 = true then c a.1 else 0 else 0) * ((∫ (y : Fin 2 → Space), f a.1 a.2 (y 0) * g a.1 a.2 (y 1) * u y) * ∫ (y : Fin 2 → Space), f b.1 b.2 (y 0) * g b.1 b.2 (y 1) * u y) ≤ ∫ (y : Config 2), w ‖y 0 - y 1‖ * u y ^ 2
        rw [k]; /-> ⊢ ∑ i, c i * ((∫ (y : Fin 2 → Space), f (i, true).1 (i, true).2 (y 0) * g (i, true).1 (i, true).2 (y 1) * u y) * ∫ (y : Fin 2 → Space), f (i, false).1 (i, false).2 (y 0) * g (i, false).1 (i, false).2 (y 1) * u y) ≤ … -/ exact (a2 u hu).symm.le.trans (h u hu))
    --> this : ∑ a, ∑ b, (if b = (a.1, false) then if a.2 = true then c a.1 else 0 else 0) * spinRdm₂ 8 ψ s t (f a.1 a.2) (g a.1 a.2) (f b.1 b.2) (g b.1 b.2) ≤ ∑ i with spin 8 i = s, ∑ j with spin 8 j = t ∧ j ≠ i, ∫ (x : Config 15), w ‖![x i, x j] 0 - ![x i, x j] 1‖ * ψ x ^ 2
    rw [k] at this
    --> this : ∑ i, c i * spinRdm₂ 8 ψ s t (f (i, true).1 (i, true).2) (g (i, true).1 (i, true).2) (f (i, false).1 (i, false).2) (g (i, false).1 (i, false).2) ≤ …
    refine le_trans (le_of_eq (Finset.sum_congr rfl fun i _ => ?_)) this
    --> i : ι;  x✝ : i ∈ Finset.univ
    --> ⊢ c i * inner ℝ ((destroy t (g i true)) ((destroy s (f i true)) (embed 8 ψ))) ((destroy t (g i false)) ((destroy s (f i false)) (embed 8 ψ))) = c i * spinRdm₂ 8 ψ s t (f (i, true).1 (i, true).2) (g (i, true).1 (i, true).2) (f (i, false).1 (i, false).2) (g (i, false).1 (i, false).2)
    rw [inner_destroy₂ s t hP hψ.rapid (a1 _ _).1 (a1 _ _).2 (a1 _ _).1 (a1 _ _).2]
  --> ⊢ ∑ i, ∑ j < i, ((∫ (x : Config 15), w ‖x i - x j‖ * ψ x ^ 2) + ∫ (x : Config 15), w ‖x j - x i‖ * ψ x ^ 2) = …
  · simp only [Finset.mul_sum]; refine Finset.sum_congr rfl fun i _ => Finset.sum_congr rfl fun j _ => ?_
    --> i : Fin 15;  x✝¹ : i ∈ Finset.univ;  j : Fin 15;  x✝ : j ∈ Finset.Iio i
    --> ⊢ (∫ (x : Config 15), w ‖x i - x j‖ * ψ x ^ 2) + ∫ (x : Config 15), w ‖x j - x i‖ * ψ x ^ 2 = 2 * ∫ (x : Config 15), w ‖x i - x j‖ * ψ x ^ 2
    rw [two_mul]; congr 1; ic x; /-> x : Config 15  ⊢ w ‖x j - x i‖ * ψ x ^ 2 = w ‖x i - x j‖ * ψ x ^ 2 -/ rw [norm_sub_rev]
theorem lift1 {κ : Type} (T : Finset κ) (r : ℕ) (H : ℕ → ℕ → ℝ) (l : κ → ℝ) (p : ℕ → Space → ℝ) (a : κ → Space → ℝ)
    (hp : ∀ i, Rapid (p i)) (ha : ∀ i, Rapid (a i)) {v} (hv : Weight v) (e : ℝ) (nm : ∫ x, ψ x ^ 2 = 1)
    (h : ∀ u, Test u → e * (∫ y, u y ^ 2) + (∑ i ∈ Finset.range (r), ∑ j ∈ Finset.range (r),  H i j * ((∫ y, p i y * u y) * ∫ y, p j y * u y)) + ∑ k ∈ T, l k * ((∫ y, a k y * u y) * ∫ y, a k y * u y) ≤ form₁ v u u) :
    15 * e + (∑ i ∈ Finset.range (r), ∑ j ∈ Finset.range (r),  H i j * g1 (embed 8 ψ) (p i) (p j)) + ∑ k ∈ T, l k * g1 (embed 8 ψ) (a k) (a k) ≤ ∑ i, ((∫ x, gradSqOf i ψ x) / 2 + ∫ x, v (x i) * ψ x ^ 2) := by
  classical
  let M : ℕ ⊕ κ → ℕ ⊕ κ → ℝ := Sum.elim (fun i => Sum.elim (fun j => -H i j) 0) (fun i => Sum.elim 0 fun j => if i = j then -l i else 0)
  have k (X : ℕ ⊕ κ → ℕ ⊕ κ → ℝ) : ∑ i ∈ (Finset.range r).disjSum T, ∑ j ∈ (Finset.range r).disjSum T, M i j * X i j =
      -(∑ i ∈ Finset.range (r), ∑ j ∈ Finset.range (r),  H i j * X (.inl i) (.inl j)) + -∑ k ∈ T, l k * X (.inr k) (.inr k) := by
    simp +contextual [Finset.sum_disjSum, M]
  have L (s) := lift_spin (up := 8) (e := e) (t := (Finset.range r).disjSum T) (M := M) (f := Sum.elim p a) s (by norm_num) hψ hv
    (by rintro (i | i) _; exacts [hp i, ha i]) (fun u hu => by rw [k]; simp only [Sum.elim_inl, Sum.elim_inr]; /-> s : ℕ;  u : Space → ℝ;  hu : Test u  ⊢ e * ∫ (y : Space), u y ^ 2 ≤ form₁ v u u + (-∑ i ∈ Finset.range r, ∑ j ∈ Finset.range r, H i j * ((∫ (y : Space), p i y * u y) * ∫ (y : Space), p j y * u y) + -∑ k ∈ T, l k * ((∫ (y : Space), a k y * u y) * ∫ (y : Space), a k y * u y)) -/ linarith [h u hu])
  --> L : ∀ (s : ℕ), (↑(spinCount 15 8 s) * e * ∫ (x : Config 15), ψ x ^ 2) - ∑ a_1 ∈ (Finset.range r).disjSum T, ∑ b ∈ (Finset.range r).disjSum T, M a_1 b * spinRdm₁ 8 ψ s (Sum.elim p a a_1) (Sum.elim p a b) ≤ ∑ i with spin 8 i = s, ((∫ (x : Config 15), gradSqOf i ψ x) / 2 + ∫ (x : Config 15), v (x i) * ψ x ^ 2)
  refine le_trans ?_ (add_spins (L 0) (L 1))
  --> ⊢ … ≤ (↑(spinCount 15 8 0) * e * ∫ (x : Config 15), ψ x ^ 2) - ∑ a_1 ∈ (Finset.range r).disjSum T, ∑ b ∈ (Finset.range r).disjSum T, M a_1 b * spinRdm₁ 8 ψ 0 (Sum.elim p a a_1) (Sum.elim p a b) + ((↑(spinCount 15 8 1) * e * ∫ (x : Config 15), ψ x ^ 2) - ∑ a_1 ∈ (Finset.range r).disjSum T, ∑ b ∈ (Finset.range r).disjSum T, M a_1 b * spinRdm₁ 8 ψ 1 (Sum.elim p a a_1) (Sum.elim p a b))
  rw [k, k, nm]
  simp only [g1, inner_destroy₁ _ hP hψ.rapid (hp _) (hp _), inner_destroy₁ _ hP hψ.rapid (ha _) (ha _), Finset.sum_range_succ, Finset.sum_range_zero, zero_add, mul_add, Finset.sum_add_distrib, Sum.elim_inl, Sum.elim_inr]
  norm_num [spinCount]; linarith
end
theorem bazley {w R : ℝ → ℝ} (hw : Weight fun y : Config 2 => w ‖y 0 - y 1‖) {RR : Config 2 → ℝ} (hR : Weight RR) (eR : ∀ y, RR y = R ‖y 0 - y 1‖)
    (h : ∀ r > 0, 0 < R r ∧ 1 ≤ w r * R r) {χ : ℕ → Config 2 → ℝ} (hχ : ∀ i, Rapid (χ i)) (n) (c : ℕ → ℝ) {u} (hu : Test u) :
    2 * (∑ i ∈ Finset.range (n),  c i * ∫ y, χ i y * u y) - quad n (fun i j => ∫ y, RR y * (χ i y * χ j y)) c ≤ ∫ y, w ‖y 0 - y 1‖ * u y ^ 2 := by
  have iv (W : Config 2 → ℝ) (h : Weight W) : Integrable fun x => W x * u x ^ 2 := by fp
  calc _ = ∫ y, (2 * (∑ i ∈ Finset.range (n),  c i * (χ i y * u y)) - ∑ i ∈ Finset.range (n), ∑ j ∈ Finset.range (n),  c i * (RR y * (χ i y * χ j y)) * c j) := by
        simp (disch := fp) only [integral_sub, integral_finsetSum, integral_const_mul, integral_mul_const, quad]
    _ ≤ _ := integral_mono_ae (by fp) (iv _ hw) (by
        --> ⊢ (fun y => 2 * ∑ i ∈ Finset.range n, c i * (χ i y * u y) - ∑ i ∈ Finset.range n, ∑ j ∈ Finset.range n, c i * (RR y * (χ i y * χ j y)) * c j) ≤ᵐ[volume] fun x => w ‖x 0 - x 1‖ * u x ^ 2
        filter_upwards [ae_distinct (N := 2)] with y d
        --> y : Config 2;  d : ∀ (i j : Fin 2), i ≠ j → y i ≠ y j  ⊢ … ≤ w ‖y 0 - y 1‖ * u y ^ 2
        obtain ⟨a, b⟩ := h ‖y 0 - y 1‖ (norm_pos_iff.2 (sub_ne_zero.2 (d 0 1 (by simp))))
        --> a : 0 < R ‖y 0 - y 1‖;  b : 1 ≤ w ‖y 0 - y 1‖ * R ‖y 0 - y 1‖
        rw [← eR] at a b
        --> a : 0 < RR y;  b : 1 ≤ w ‖y 0 - y 1‖ * RR y
        have e : (∑ i ∈ Finset.range (n), ∑ j ∈ Finset.range (n),  c i * (RR y * (χ i y * χ j y)) * c j) = RR y * ((∑ i ∈ Finset.range (n),  c i * χ i y) * ∑ i ∈ Finset.range (n),  c i * χ i y) := by
          rw [Finset.sum_mul_sum]; simp only [Finset.mul_sum]; /-> ⊢ … = ∑ x ∈ Finset.range n, ∑ i ∈ Finset.range n, RR y * (c x * χ x y * (c i * χ i y)) -/ sr
        rw [e]; simp only [← mul_assoc, ← Finset.sum_mul]
        --> ⊢ (2 * ∑ i ∈ Finset.range n, c i * χ i y) * u y - (RR y * ∑ i ∈ Finset.range n, c i * χ i y) * ∑ i ∈ Finset.range n, c i * χ i y ≤ w ‖y 0 - y 1‖ * u y ^ 2
        generalize (∑ i ∈ Finset.range (n),  c i * χ i y) = z
        --> z : ℝ  ⊢ 2 * z * u y - RR y * z * z ≤ w ‖y 0 - y 1‖ * u y ^ 2
        apply le_of_mul_le_mul_left _ a
        --> ⊢ RR y * (2 * z * u y - RR y * z * z) ≤ RR y * (w ‖y 0 - y 1‖ * u y ^ 2)
        linarith [sq_nonneg (RR y * z - u y), mul_le_mul_of_nonneg_right b (sq_nonneg (u y))])
theorem schur {v1 v2 z u L y : Space → ℝ} {γ : ℝ} (g : 0 < γ) (h1 : Weight v1) (h2 : Weight v2) (le : ∀ᵐ x, v2 x ≤ v1 x)
    (hz : Trial z) (hu : Trial u) (hL : Rapid L) (hy : Rapid y) (e : form₁ v1 z u = ∫ x, L x * u x) (o : ∫ x, y x * u x = 0)
    (ap : γ * (∫ x, u x ^ 2) ≤ 9 * form₁ v2 u u - 8 * form₁ v1 u u) :
    9 / 8 * form₁ v2 z z - form₁ v1 z z / 8 - ((∫ x, L x * L x) - 2 * (∫ x, L x * y x) + ∫ x, y x * y x) / γ ≤ form₁ v2 (fun x => z x + u x) (fun x => z x + u x) := by
  have a : 0 ≤ ∫ x, (L x * L x - 2 * (L x * y x) + y x * y x + 2 * γ * (L x * u x - y x * u x) + γ ^ 2 * u x ^ 2) :=
    integral_nonneg fun x => by simp only [Pi.zero_apply]; /-> x : Space  ⊢ 0 ≤ L x * L x - 2 * (L x * y x) + y x * y x + 2 * γ * (L x * u x - y x * u x) + γ ^ 2 * u x ^ 2 -/ linarith [sq_nonneg (L x - y x + γ * u x)]
  have b : 0 ≤ ∫ x, ((v1 x * (z x * z x) - v2 x * (z x * z x)) - 16 * (v1 x * (z x * u x) - v2 x * (z x * u x)) + 64 * (v1 x * (u x * u x) - v2 x * (u x * u x))) :=
    integral_nonneg_of_ae (le.mono fun x h => by simp only [Pi.zero_apply]; /-> x : Space;  h : v2 x ≤ v1 x  ⊢ 0 ≤ v1 x * (z x * z x) - v2 x * (z x * z x) - 16 * (v1 x * (z x * u x) - v2 x * (z x * u x)) + 64 * (v1 x * (u x * u x) - v2 x * (u x * u x)) -/ linarith [mul_le_mul_of_nonneg_right h (sq_nonneg (z x - 8 * u x))])
  simp (disch := fp) only [integral_add, integral_sub, integral_const_mul] at a b
  --> a : 0 ≤ (((∫ (a : Space), L a * L a) - 2 * ∫ (a : Space), L a * y a) + ∫ (a : Space), y a * y a) + 2 * γ * ((∫ (a : Space), L a * u a) - ∫ (a : Space), y a * u a) + γ ^ 2 * ∫ (a : Space), u a ^ 2
  --> b : 0 ≤ ((∫ (a : Space), v1 a * (z a * z a)) - ∫ (a : Space), v2 a * (z a * z a)) - 16 * ((∫ (a : Space), v1 a * (z a * u a)) - ∫ (a : Space), v2 a * (z a * u a)) + 64 * ((∫ (a : Space), v1 a * (u a * u a)) - ∫ (a : Space), v2 a * (u a * u a))
  rw [o, ← e] at a
  --> a : 0 ≤ … + 2 * γ * (form₁ v1 z u - 0) + γ ^ 2 * ∫ (a : Space), u a ^ 2
  have c : -(2 * form₁ v1 z u + γ * ∫ x, u x ^ 2) ≤ ((∫ x, L x * L x) - 2 * (∫ x, L x * y x) + ∫ x, y x * y x) / γ := by
    rw [le_div_iff₀ g]; /-> ⊢ … * γ ≤ … + ∫ (x : Space), y x * y x -/ linarith
  rw [form₁_add h2 hz hu (by fp), form₁_comm (φ := z) (ψ := fun x => z x + u x), form₁_comm (φ := u) (ψ := fun x => z x + u x), form₁_add h2 hz hu hz, form₁_add h2 hz hu hu, form₁_comm (φ := u) (ψ := z)]
  --> ⊢ … ≤ form₁ v2 z z + form₁ v2 z u + (form₁ v2 z u + form₁ v2 u u)
  linarith [form₁_eq h1 hz hz, form₁_eq h1 hz hu, form₁_eq h1 hu hu, form₁_eq h2 hz hz, form₁_eq h2 hz hu, form₁_eq h2 hu hu]

end W
end
end

-- Module Ob
def Ob.Facts : Prop :=
  ((400 : ℕ) ≤ Numerics.«nF») ∧
  (Numerics.psd Numerics.«nF» fun «c» «d» : ℕ => ((∑ «i» ∈ Finset.range Numerics.«nF», ((Numerics.«oL» «c» «i») * (Numerics.«oSZ» «d» «i»))) - ((Numerics.«dl» «c» «d») / (2 : ℝ)))) ∧
  (Numerics.psd Numerics.«nF» fun «c» «d» : ℕ => (Numerics.«oM» «c» «d»)) ∧
  True
section
noncomputable section
namespace W
open QM Numerics Real Filter Topology
set_option maxHeartbeats 1000000
def orb (p : ℕ) : Space → ℝ := lc 112 (oC p) bf
def xf (A k : ℕ) : Space → ℝ := lc 72 (tx A k) fun a => bf (la A a)
def pf (A k : ℕ) : Space → ℝ := lc 50 (tp A k) orb
@[fun_prop] theorem orb_r (p) : Rapid (orb p) := rapid_lc _ _ bf_r
@[fun_prop] theorem xf_r (A k) : Rapid (xf A k) := rapid_lc _ _ fun _ => bf_r _
@[fun_prop] theorem pf_r (A k) : Rapid (pf A k) := rapid_lc _ _ orb_r
theorem sw (n m) (a b : ℕ → ℝ) (M : ℕ → ℕ → ℝ) : (∑ i ∈ Finset.range (n),  a i * ∑ j ∈ Finset.range (m),  b j * M i j) = ∑ j ∈ Finset.range (m),  b j * ∑ i ∈ Finset.range (n),  a i * M i j := by
  simp only [Finset.mul_sum]; rw [Finset.sum_comm]; sr
theorem surj {n} {L S : ℕ → ℕ → ℝ} (h : psd n fun c d => (∑ i ∈ Finset.range (n),  L c i * S d i) - dl c d / 2) (b : ℕ → ℝ) : ∃ x : ℕ → ℝ, ∀ i < n, (∑ c ∈ Finset.range (n),  x c * S c i) = b i := by
  let M : Matrix (Fin n) (Fin n) ℝ := fun c i => S c i
  have ex (v : Fin n → ℝ) : ∃ x : ℕ → ℝ, ∀ i : Fin n, x i = v i := ⟨fun i => if h : i < n then v ⟨i, h⟩ else 0, by simp⟩
  have ap (v) (x : ℕ → ℝ) (e : ∀ i : Fin n, x i = v i) (i : Fin n) : (∑ c ∈ Finset.range (n),  x c * S c i) = M.vecMulLinear v i := by
    simp only [Finset.sum_range, e]; /-> ⊢ ∑ x, v x * S ↑x ↑i = M.vecMulLinear v i -/ rfl
  have inj : Function.Injective M.vecMulLinear := by
    rw [injective_iff_map_eq_zero]; intro v z; obtain ⟨x, e⟩ := ex v
    --> v : Fin n → ℝ;  z : M.vecMulLinear v = 0;  x : ℕ → ℝ;  e : ∀ (i : Fin n), x ↑i = v i  ⊢ v = 0
    have k := h x
    have o (c) : (∑ d ∈ Finset.range (n),  x c * (∑ i ∈ Finset.range (n),  L c i * S d i) * x d) = 0 := by
      simp only [mul_right_comm (x c) (Finset.sum _ _), mul_assoc (x c) (x _)]; rw [← Finset.mul_sum, sw, Finset.sum_range]; simp only [ap v x e, z]; /-> ⊢ x c * ∑ x, L c ↑x * 0 x = 0 -/ simp
    simp only [mul_sub, sub_mul, Finset.sum_sub_distrib, o] at k
    --> k : 0 ≤ ∑ x ∈ Finset.range n, 0 - ∑ x_1 ∈ Finset.range n, ∑ x_2 ∈ Finset.range n, x x_1 * (dl x_1 x_2 / 2) * x x_2
    simp only [Finset.sum_range, e] at k
    --> k : 0 ≤ ∑ i, 0 - ∑ x, ∑ x_1, v x * (dl ↑x ↑x_1 / 2) * v x_1
    simp [dl, Fin.val_inj, ite_div] at k
    --> k : ∑ x, v x * 2⁻¹ * v x ≤ 0
    ext i
    --> i : Fin n  ⊢ v i = 0 i
    have := Finset.single_le_sum (f := fun i => v i * 2⁻¹ * v i) (fun i _ => by nlinarith [sq_nonneg (v i)]) (Finset.mem_univ i)
    --> this : v i * 2⁻¹ * v i ≤ ∑ x, v x * 2⁻¹ * v x
    exact pow_eq_zero_iff two_ne_zero |>.1 (le_antisymm (by linarith) (sq_nonneg _))
  obtain ⟨v, z⟩ := LinearMap.injective_iff_surjective.1 inj fun i => b i
  --> v : Fin n → ℝ;  z : M.vecMulLinear v = fun i => b ↑i
  obtain ⟨x, e⟩ := ex v
  --> x : ℕ → ℝ;  e : ∀ (i : Fin n), x ↑i = v i
  exact ⟨x, fun i hi => (ap v x e ⟨i, hi⟩).trans (by rw [z])⟩
theorem ilc2 (n m c d) {F G : ℕ → Space → ℝ} (f : ∀ i, Rapid (F i)) (g : ∀ i, Rapid (G i)) : ∫ x, lc n c F x * lc m d G x = ∑ i ∈ Finset.range (n),  c i * ∑ j ∈ Finset.range (m),  d j * ∫ x, F i x * G j x := by
  rw [int_lc _ _ f (rapid_lc _ _ g)]; /-> ⊢ ∑ i ∈ Finset.range n, c i * ∫ (x : Space), F i x * lc m d G x = … -/ simp only [int_lc' _ _ g (f _)]
theorem flc {V u} (w : Weight V) (hu : Trial u) (n c) {F : ℕ → Space → ℝ} (f : ∀ i, Trial (F i)) : form₁ V u (lc n c F) = ∑ i ∈ Finset.range (n),  c i * form₁ V u (F i) := by
  have := form₁_sum_sum (u := fun _ => u) w (Finset.range 1) (Finset.range n) (fun _ => 1) c (fun _ _ => hu) fun i _ => f i
  --> this : (form₁ V (fun x => ∑ i ∈ Finset.range 1, 1 * u x) fun x => ∑ j ∈ Finset.range n, c j * F j x) = ∑ i ∈ Finset.range 1, ∑ j ∈ Finset.range n, 1 * form₁ V u (F j) * c j
  unfold lc; /-> ⊢ (form₁ V u fun x => ∑ i ∈ Finset.range n, c i * F i x) = ∑ i ∈ Finset.range n, c i * form₁ V u (F i) -/ simpa [mul_comm] using this
theorem flc2 {V} (w : Weight V) (n c d) {F : ℕ → Space → ℝ} (f : ∀ i, Trial (F i)) : form₁ V (lc n c F) (lc n d F) = ∑ i ∈ Finset.range (n),  c i * ∑ j ∈ Finset.range (n),  d j * form₁ V (F i) (F j) := by
  unfold lc; rw [form₁_sum_sum w _ _ _ _ (fun i _ => f i) fun i _ => f i]; simp only [Finset.mul_sum]; /-> ⊢ ∑ i ∈ Finset.range n, ∑ j ∈ Finset.range n, c i * form₁ V (F i) (F j) * d j = ∑ x ∈ Finset.range n, ∑ i ∈ Finset.range n, c x * (d i * form₁ V (F x) (F i)) -/ sr
def zf (c : ℕ) : Space → ℝ := lc nB (oZ c) bf
def Lf (c : ℕ) : Space → ℝ := lc nB (oZ c) Hb
def yf (c : ℕ) : Space → ℝ := lc nF (oY c) bf
theorem one_b (P : Pw.Facts) (h : Ob.Facts) {u} (hu : Test u) : (∑ A ∈ Finset.range (5),  eA A) * (∫ y, u y ^ 2) + (∑ i ∈ Finset.range (50), ∑ j ∈ Finset.range (50),  hP i j * ((∫ y, orb i y * u y) * ∫ y, orb j y * u y)) +
    (∑ A ∈ Finset.range (4),  ∑ k ∈ Finset.range (64),  tl A k * ((∫ y, (xf A k y - pf A k y) * u y) * ∫ y, (xf A k y - pf A k y) * u y)) ≤ form₁ vT u u := by
  have zt (c) : Trial (zf c) := trial_lc _ _ bf_t
  have Lr (c) : Rapid (Lf c) := rapid_lc _ _ Hb_r
  have yr (c) : Rapid (yf c) := rapid_lc _ _ bf_r
  have wU : Weight vU := by fp
  have wL : Weight vL := by fp
  have ut := hu.trial; have ur := ut.rapid
  --> ut : Trial u;  ur : Rapid u
  obtain ⟨n4, s, M⟩ := h
  --> n4 : 400 ≤ nF;  s : psd nF fun c d => ∑ i ∈ Finset.range nF, oL c i * oSZ d i - dl c d / 2
  --> M : (psd nF fun c d => oM c d) ∧ True
  obtain ⟨c, e⟩ := surj s fun i => ∫ x, bf i x * u x
  --> c : ℕ → ℝ;  e : ∀ i < nF, ∑ c_1 ∈ Finset.range nF, c c_1 * oSZ c_1 i = ∫ (x : Space), bf i x * u x
  have Zt := trial_lc nF c zt
  --> Zt : Trial (lc nF c zf)
  have rt : Trial fun x => u x - lc nF c zf x := by fp
  have o (i) (hi : i < nF) : ∫ x, bf i x * (u x - lc nF c zf x) = 0 := by
    simp only [mul_sub]; rw [integral_sub (by fp) (by fp), ← e i hi, int_lc' _ _ (fun c => (zt c).rapid) (bf_r i)]
    --> ⊢ ∑ c_1 ∈ Finset.range nF, c c_1 * oSZ c_1 i - ∑ i_1 ∈ Finset.range nF, c i_1 * ∫ (x : Space), bf i x * zf i_1 x = 0
    simp only [zf, int_lc' _ _ bf_r (bf_r i), bS_eq, oSZ, sub_self]
  have S := schur P.2.2.2.2.2.1.2 wU wL ((ptw P).mono fun _ h => h.1) Zt rt (rapid_lc nF c Lr) (rapid_lc nF c yr)
    (by rw [form_c wU Zt rt, flc wU rt _ _ zt, int_lc _ _ Lr rt.rapid]; /-> ⊢ ∑ i ∈ Finset.range nF, c i * form₁ vU (fun x => u x - lc nF c zf x) (zf i) = ∑ i ∈ Finset.range nF, c i * ∫ (x : Space), Lf i x * (u x - lc nF c zf x) -/ simp only [zf, Lf, flc wU rt _ _ bf_t, int_lc _ _ Hb_r rt.rapid, form_H rt])
    (by rw [int_lc _ _ yr rt.rapid]; refine Finset.sum_eq_zero fun d _ => ?_
        --> d : ℕ;  x✝ : d ∈ Finset.range nF  ⊢ c d * ∫ (x : Space), yf d x * (u x - lc nF c zf x) = 0
        rw [yf, int_lc _ _ bf_r rt.rapid, Finset.sum_eq_zero fun i hi => by rw [o i (Finset.mem_range.1 hi), mul_zero], mul_zero]) (apri P rt o)
  --> S : 9 / 8 * form₁ vL (lc nF c zf) (lc nF c zf) - form₁ vU (lc nF c zf) (lc nF c zf) / 8 - (((∫ (x : Space), lc nF c Lf x * lc nF c Lf x) - 2 * ∫ (x : Space), lc nF c Lf x * lc nF c yf x) + ∫ (x : Space), lc nF c yf x * lc nF c yf x) / gam ≤ form₁ vL (fun x => lc nF c zf x + (u x - lc nF c zf x)) fun x => lc nF c zf x + (u x - lc nF c zf x)
  simp only [add_sub_cancel, mul_comm (lc nF c Lf _) (lc nF c yf _)] at S
  --> S : … - ((… - 2 * ∫ (x : Space), lc nF c yf x * lc nF c Lf x) + …) / gam ≤ form₁ vL (fun x => u x) fun x => u x
  rw [flc2 wL _ _ _ zt, flc2 wU _ _ _ zt, ilc2 _ _ _ _ Lr Lr, ilc2 _ _ _ _ yr Lr, ilc2 _ _ _ _ yr yr] at S
  have p (p) : ∫ y, orb p y * u y = ∑ d ∈ Finset.range (nF),  c d * opz p d := by
    simp only [opz]; rw [orb, int_lc _ _ bf_r ur, sw]; sc i hi; /-> i : ℕ;  hh✝ : i ∈ Finset.range 112;  hi : i < 112  ⊢ oC p i * ∫ (x : Space), bf i x * u x = oC p i * ∑ i_1 ∈ Finset.range nF, c i_1 * oSZ i_1 i -/ rw [e i (by omega)]
  have a (A k) : ∫ y, (xf A k y - pf A k y) * u y = ∑ d ∈ Finset.range (nF),  c d * oaz A k d := by
    simp only [oaz, sub_mul, mul_sub, Finset.sum_sub_distrib]; rw [integral_sub (by fp) (by fp)]; refine congrArg₂ _ ?_ ?_
    --> ⊢ ∫ (a : Space), xf A k a * u a = ∑ x ∈ Finset.range nF, c x * ∑ a ∈ Finset.range 72, tx A k a * oSZ x (la A a)
    · rw [xf, int_lc _ _ (fun _ => bf_r _) ur, sw]; sc i hi; /-> i : ℕ;  hh✝ : i ∈ Finset.range 72;  hi : i < 72  ⊢ tx A k i * ∫ (x : Space), bf (la A i) x * u x = tx A k i * ∑ i_1 ∈ Finset.range nF, c i_1 * oSZ i_1 (la A i) -/ rw [e _ (by unfold la; /-> ⊢ la0 A i % 400 < nF -/ omega)]
    --> ⊢ ∫ (a : Space), pf A k a * u a = ∑ x ∈ Finset.range nF, c x * ∑ p ∈ Finset.range 50, tp A k p * opz p x
    · rw [pf, int_lc _ _ orb_r ur, sw]; /-> ⊢ ∑ i ∈ Finset.range 50, tp A k i * ∫ (x : Space), orb i x * u x = ∑ j ∈ Finset.range 50, tp A k j * ∑ i ∈ Finset.range nF, c i * opz j i -/ simp only [p]
  have m1 (c d) : (∑ i ∈ Finset.range (nB),  oZ c i * oAZ d i) = 9 / 8 * form₁ vL (zf c) (zf d) - form₁ vU (zf c) (zf d) / 8 - (∫ x, Lf c x * Lf d x) / gam := by
    simp only [zf, Lf, flc2 wL _ _ _ bf_t, flc2 wU _ _ _ bf_t, ilc2 _ _ _ _ Hb_r Hb_r, oAZ, bA_eq, Finset.mul_sum, Finset.sum_div, ← Finset.sum_sub_distrib]; /-> ⊢ ∑ x ∈ Finset.range nB, ∑ i ∈ Finset.range nB, oZ c x * (oZ d i * (9 / 8 * form₁ vL (bf x) (bf i) - form₁ vU (bf x) (bf i) / 8 - (∫ (x_1 : Space), Hb x x_1 * Hb i x_1) / gam)) = ∑ x ∈ Finset.range nB, ∑ x_1 ∈ Finset.range nB, (9 / 8 * (oZ c x * (oZ d x_1 * form₁ vL (bf x) (bf x_1))) - oZ c x * (oZ d x_1 * form₁ vU (bf x) (bf x_1)) / 8 - oZ c x * (oZ d x_1 * ∫ (x_2 : Space), Hb x x_2 * Hb x_1 x_2) / gam) -/ sr
  have m2 (c d) : (∑ i ∈ Finset.range (nF),  oY c i * oHZ d i) = ∫ x, yf c x * Lf d x := by
    simp only [yf, Lf, ilc2 _ _ _ _ bf_r Hb_r, oHZ, ← bH_eq, form_H (bf_t _), mul_comm (Hb _ _)]
  have m3 (c d) : (∑ i ∈ Finset.range (nF),  oY c i * oSY d i) = ∫ x, yf c x * yf d x := by
    simp only [yf, ilc2 _ _ _ _ bf_r bf_r, oSY, bS_eq]
  have q (n m) (H : ℕ → ℕ → ℝ) (f g : ℕ → ℕ → ℕ → ℝ) : (∑ i ∈ Finset.range (n),  ∑ j ∈ Finset.range (m),  H i j * ((∑ d ∈ Finset.range (nF),  c d * f i j d) * ∑ d ∈ Finset.range (nF),  c d * g i j d)) = ∑ a ∈ Finset.range (nF), ∑ b ∈ Finset.range (nF),  c a * (∑ i ∈ Finset.range (n),  ∑ j ∈ Finset.range (m),  H i j * (f i j a * g i j b)) * c b := by
    simp only [Finset.sum_mul_sum]; simp only [← Finset.sum_product']; simp only [Finset.mul_sum, Finset.sum_mul]; rw [Finset.sum_comm]; /-> ⊢ ∑ y ∈ Finset.range nF ×ˢ Finset.range nF, ∑ x ∈ Finset.range n ×ˢ Finset.range m, H x.1 x.2 * (c y.1 * f x.1 x.2 y.1 * (c y.2 * g x.1 x.2 y.2)) = ∑ x ∈ Finset.range nF ×ˢ Finset.range nF, ∑ i ∈ Finset.range n ×ˢ Finset.range m, c x.1 * (H i.1 i.2 * (f i.1 i.2 x.1 * g i.1 i.2 x.2)) * c x.2 -/ sr
  have m4 (a b) : (∑ p ∈ Finset.range (50),  opz p a * ohz p b) = ∑ i ∈ Finset.range (50), ∑ j ∈ Finset.range (50),  hP i j * (opz i a * opz j b) := by simp only [ohz, Finset.mul_sum]; /-> ⊢ ∑ p ∈ Finset.range 50, ∑ i ∈ Finset.range 50, opz p a * (hP p i * opz i b) = … -/ sr
  simp only [p, a]; rw [q, q]
  --> ⊢ … + ∑ a ∈ Finset.range nF, ∑ b ∈ Finset.range nF, (c a * ∑ i ∈ Finset.range 50, ∑ j ∈ Finset.range 50, hP i j * (opz i a * opz j b)) * c b + ∑ a ∈ Finset.range nF, ∑ b ∈ Finset.range nF, (c a * ∑ i ∈ Finset.range 4, ∑ j ∈ Finset.range 64, tl i j * (oaz i j a * oaz i j b)) * c b ≤ form₁ vT u u
  have k (a b d e f g m : ℝ) (_ : a + 0.99996 * f ≤ e) (_ : g ≤ f) (_ : 0 ≤ m) (_ : m = 0.99996 * g - b - d) : a + b + d ≤ e := by linarith
  refine k _ _ _ _ _ _ _ (toL P hu) S (M.1 c) ?_
  simp only [oM, m1, m2, m3, m4]; simp only [Finset.mul_sum (Finset.range nF), Finset.sum_div, ← Finset.sum_sub_distrib (s := Finset.range nF), ← Finset.sum_add_distrib]; sr

end W
end
end

-- Module Er
def Er.Facts : Prop :=
  (∀ «i» : ℕ, «i» < (400 : ℕ) → (∀ «j» : ℕ, «j» < (400 : ℕ) → (∀ «k» : ℕ, «k» < (3 : ℕ) → ((((Numerics.«qa» (Numerics.«qid» «i» «j» «k»)) = (Numerics.«br» «i»)) ∧ (((Numerics.«ql» (Numerics.«qid» «i» «j» «k»)) = (Numerics.«bl» «i» «k»)) ∧ (((Numerics.«qb» (Numerics.«qid» «i» «j» «k»)) = (Numerics.«br» «j»)) ∧ ((Numerics.«qm» (Numerics.«qid» «i» «j» «k»)) = (Numerics.«bl» «j» «k»))))) ∨ (((Numerics.«qa» (Numerics.«qid» «i» «j» «k»)) = (Numerics.«br» «j»)) ∧ (((Numerics.«ql» (Numerics.«qid» «i» «j» «k»)) = (Numerics.«bl» «j» «k»)) ∧ (((Numerics.«qb» (Numerics.«qid» «i» «j» «k»)) = (Numerics.«br» «i»)) ∧ ((Numerics.«qm» (Numerics.«qid» «i» «j» «k»)) = (Numerics.«bl» «i» «k»))))))))) ∧
  True
section
noncomputable section
namespace W
open QM Numerics Real Filter Topology
set_option maxHeartbeats 1000000
def RR (y : Config 2) : ℝ := GS 10 rc rex ‖y 0 - y 1‖
theorem gs_w {e : ℝ} (h : 0 ≤ e) : Weight fun x : Space => exp (-e * ‖x‖ ^ 2) := by
  have := (gs_t h 0).weight; simpa only [sub_zero] using this
theorem w_pair {V : Space → ℝ} (h : Weight V) {n} (i j : Fin n) : Weight fun y : Config n => V (y i - y j) := by
  by_cases e : i = j
  · simp only [e, sub_self]; fp
  · exact h.comp (by first | fun_prop (disch := assumption) | exact?)
theorem RR_w : Weight RR := by
  have := (GS_t 10 rc rex_p 0).weight; simp only [sub_zero] at this; /-> this : Weight fun x => GS 10 rc rex ‖x‖ -/ exact w_pair this 0 1
def RB (F G : Config 2 → ℝ) : ℝ := ∫ y, RR y * (F y * G y)
theorem RB_c (F G) : RB F G = RB G F := by simp only [RB, mul_comm]
theorem iw {V F G : Config 2 → ℝ} (v : Weight V) (f : Rapid F) (g : Rapid G) : Integrable fun y => V y * (F y * G y) := by fp
def ER (a b c d : Space → ℝ) : ℝ := RB (ten a c) (ten b d)
theorem ER1 (a b c d) : ER a b c d = ER b a c d := by unfold ER RB ten; ic x; /-> x : Config 2  ⊢ RR x * (a (x 0) * c (x 1) * (b (x 0) * d (x 1))) = RR x * (b (x 0) * c (x 1) * (a (x 0) * d (x 1))) -/ ring
theorem ER2 (a b c d) : ER a b c d = ER a b d c := by unfold ER RB ten; ic x; /-> x : Config 2  ⊢ RR x * (a (x 0) * c (x 1) * (b (x 0) * d (x 1))) = RR x * (a (x 0) * d (x 1) * (b (x 0) * c (x 1))) -/ ring
theorem ER3 {a b c d} (ha : Rapid a) (hb : Rapid b) (hc : Rapid c) (hd : Rapid d) : ER a b c d = ER c d a b := by
  unfold ER RB
  --> ⊢ ∫ (y : Config 2), RR y * (ten a c y * ten b d y) = ∫ (y : Config 2), RR y * (ten c a y * ten d b y)
  rw [(integral_two_particles (iw RR_w (rapid_ten ha hc) (rapid_ten hb hd))).1, (integral_two_particles (iw RR_w (rapid_ten hc ha) (rapid_ten hd hb))).2]
  --> ⊢ ∫ (y : Space) (z : Space), RR ![y, z] * (ten a c ![y, z] * ten b d ![y, z]) = ∫ (z : Space) (y : Space), RR ![y, z] * (ten c a ![y, z] * ten d b ![y, z])
  ic x; ic y; simp only [RR, ten, Matrix.cons_val_zero, Matrix.cons_val_one, norm_sub_rev x y]; /-> x y : Space  ⊢ GS 10 rc rex ‖y - x‖ * (a x * c y * (b x * d y)) = GS 10 rc rex ‖y - x‖ * (c y * a x * (d y * b x)) -/ ring
def e1 (e a A : ℝ) (l : ℕ) (b B : ℝ) (m : ℕ) (c C : ℝ) (n : ℕ) (d D : ℝ) (o : ℕ) : ℝ :=
  let M := (a + b) * (c + d); let z := 1 / (M + e * (a + b + (c + d))); let v := M * e * z
  let x := (a * A + b * B) / (a + b) - (c * C + d * D) / (c + d)
  π * √z * exp (-v * (x * x)) * ∑ t ∈ Finset.range (l + m + 1),  qm_product a A l b B m t * ∑ s ∈ Finset.range (n + o + 1),  qm_product c C n d D o s * (-1) ^ s * qm_gauss_derivative (t + s) v x
theorem hs_p (a A l b B m) (f : Fin 3 → ℕ → ℝ) : hermiteSum a A l b B m (fun t => ∏ k, f k (t k)) = ∏ k, ∑ t ∈ Finset.range (l k + m k + 1),  qm_product a (A k) (l k) b (B k) (m k) t * f k t := by
  simp only [hermiteSum, Fin.prod_univ_three, Matrix.cons_val]; simp only [mul_assoc]; simp only [Finset.sum_mul]; simp only [Finset.mul_sum]; sr
theorem e3 {e a b c d : ℝ} (he : 0 ≤ e) (hp : 0 < a + b) (hq : 0 < c + d) (A B C D l m n o) :
    ∫ x, ∫ y, gto a A l x * gto b B m x * (gto c C n y * gto d D o y) * exp (-e * ‖x - y‖ ^ 2) = ∏ k, e1 e a (A k) (l k) b (B k) (m k) c (C k) (n k) d (D k) (o k) := by
  have k {p q : ℝ} (hp : 0 < p) (hq : 0 < q) (P Q t s) : ∫ x, ∫ y, hermiteGauss p t (P - x) * hermiteGauss q s (Q - y) * exp (-e * ‖x - y‖ ^ 2) =
      let z := 1 / (p * q + e * (p + q))
      ∏ k, π * √z * exp (-(p * q * e * z) * ((P k - Q k) * (P k - Q k))) * ((-1) ^ s k * qm_gauss_derivative (t k + s k) (p * q * e * z) (P k - Q k)) := by
    rw [hermiteGauss_interaction hp hq (gs_w he), hermiteGauss_gaussian (by positivity) he]
    --> ⊢ (-1) ^ (s 0 + s 1 + s 2) * √(π / (p + q)) ^ 3 * (√(π / (p * q / (p + q) + e)) ^ 3 * hermiteGauss (p * q / (p + q) * e / (p * q / (p + q) + e)) (t + s) (P - Q)) = …
    have u : p * q / (p + q) * e / (p * q / (p + q) + e) = p * q * e * (1 / (p * q + e * (p + q))) := by field_simp
    have v : π * √(1 / (p * q + e * (p + q))) = √(π / (p + q)) * √(π / (p * q / (p + q) + e)) := by
      rw [← sq_eq_sq₀ (by positivity) (by positivity)]; simp (disch := positivity) only [mul_pow, sq_sqrt]; /-> ⊢ π ^ 2 * (1 / (p * q + e * (p + q))) = π / (p + q) * (π / (p * q / (p + q) + e)) -/ field_simp
    simp only [u, v, hermiteGauss, nsq, Fin.prod_univ_three, Pi.add_apply, PiLp.sub_apply]
    generalize p * q * e * _ = w
    --> w : ℝ  ⊢ (long)
    simp only [mul_add (-w), exp_add, sq]; ring
  rw [gto_interaction hp hq (gs_w he)]; simp only [k hp hq]
  have j (K : Fin 3 → ℝ) (v) (X : Fin 3 → ℝ) := (congrArg (hermiteSum a A l b B m) (funext fun t : Fin 3 → ℕ => hs_p c C n d D o fun k s => K k * ((-1) ^ s * qm_gauss_derivative (t k + s) v (X k)))).trans
    (hs_p a A l b B m fun k t => ∑ s ∈ Finset.range (n k + o k + 1),  qm_product c (C k) (n k) d (D k) (o k) s * (K k * ((-1) ^ s * qm_gauss_derivative (t + s) v (X k))))
  have pc (a A b B k) : productCentre a A b B k = (a * A k + b * B k) / (a + b) := by simp [productCentre] <;> ring
  rw [j]; refine Finset.prod_congr rfl fun k _ => ?_
  --> k : Fin 3;  x✝ : k ∈ Finset.univ  ⊢ (long)
  simp only [e1, pc, Finset.mul_sum]; sr
section
variable {e a b c d : ℝ} (he : 0 ≤ e) (hp : 0 < a + b) (hq : 0 < c + d) (A B C D : ℝ) (l m n o : ℕ)
include he hp hq
theorem e1a : e1 e a A l b B m c C n d D o = e1 e b B m a A l c C n d D o := by
  let v (A : ℝ) : Space := .toLp 2 fun _ => A
  have x := e3 he hp hq (v A) (v B) (v C) (v D) (fun _ => l) (fun _ => m) (fun _ => n) fun _ => o
  --> x : ∫ (x : Space) (y : Space), gto a (v A) (fun x => l) x * gto b (v B) (fun x => m) x * (gto c (v C) (fun x => n) y * gto d (v D) (fun x => o) y) * rexp (-e * ‖x - y‖ ^ 2) = ∏ k, e1 e a ((v A).ofLp k) l b ((v B).ofLp k) m c ((v C).ofLp k) n d ((v D).ofLp k) o
  simp only [mul_comm (gto a (v A) _ _)] at x
  --> x : ∫ (x : Space) (y : Space), gto b (v B) (fun x => m) x * gto a (v A) (fun x => l) x * … * rexp (-e * ‖x - y‖ ^ 2) = ∏ x, e1 e a ((v A).ofLp x) l b ((v B).ofLp x) m c ((v C).ofLp x) n d ((v D).ofLp x) o
  rw [e3 he (by linarith) hq] at x
  --> x : ∏ k, e1 e b ((v B).ofLp k) m a ((v A).ofLp k) l c ((v C).ofLp k) n d ((v D).ofLp k) o = …
  exact (Odd.strictMono_pow (n := 3) (by decide)).injective (by simpa [v] using x.symm)
end
theorem gd_neg (n v x) : qm_gauss_derivative n v (-x) = (-1) ^ n * qm_gauss_derivative n v x := by
  induction n using Nat.twoStepInduction with
  --> ⊢ qm_gauss_derivative 0 v (-x) = (-1) ^ 0 * qm_gauss_derivative 0 v x
  | zero => rw [qm_gauss_derivative, qm_gauss_derivative.eq_def 0 v x]; /-> ⊢ (if 0 = 0 then 1 else -2 * v * if 0 = 1 then -x else -x * qm_gauss_derivative (0 - 1) v (-x) + ↑(0 - 1) * qm_gauss_derivative (0 - 2) v (-x)) = (-1) ^ 0 * if 0 = 0 then 1 else -2 * v * if 0 = 1 then x else x * qm_gauss_derivative (0 - 1) v x + ↑(0 - 1) * qm_gauss_derivative (0 - 2) v x -/ simp
  --> ⊢ qm_gauss_derivative 1 v (-x) = (-1) ^ 1 * qm_gauss_derivative 1 v x
  | one => rw [qm_gauss_derivative, qm_gauss_derivative.eq_def 1 v x]; /-> ⊢ (if 1 = 0 then 1 else -2 * v * if 1 = 1 then -x else -x * qm_gauss_derivative (1 - 1) v (-x) + ↑(1 - 1) * qm_gauss_derivative (1 - 2) v (-x)) = (-1) ^ 1 * if 1 = 0 then 1 else -2 * v * if 1 = 1 then x else x * qm_gauss_derivative (1 - 1) v x + ↑(1 - 1) * qm_gauss_derivative (1 - 2) v x -/ simp [show ∀ x, qm_gauss_derivative 0 v x = 1 from fun x => by rw [qm_gauss_derivative]; /-> ⊢ (if 0 = 0 then 1 else -2 * v * if 0 = 1 then x else x * qm_gauss_derivative (0 - 1) v x + ↑(0 - 1) * qm_gauss_derivative (0 - 2) v x) = 1 -/ simp]
  --> a : qm_gauss_derivative n v (-x) = (-1) ^ n * qm_gauss_derivative n v x
  --> b : qm_gauss_derivative (n + 1) v (-x) = (-1) ^ (n + 1) * qm_gauss_derivative (n + 1) v x
  --> ⊢ qm_gauss_derivative (n + 2) v (-x) = (-1) ^ (n + 2) * qm_gauss_derivative (n + 2) v x
  | more n a b => rw [qm_gauss_derivative, qm_gauss_derivative.eq_def (n + 2) v x]; simp [a, b]; /-> ⊢ 2 * v * (-(x * ((-1) ^ (n + 1) * qm_gauss_derivative (n + 1) v x)) + (↑n + 1) * ((-1) ^ n * qm_gauss_derivative n v x)) = (-1) ^ (n + 2) * (2 * v * (x * qm_gauss_derivative (n + 1) v x + (↑n + 1) * qm_gauss_derivative n v x)) -/ ring
theorem e1b (e a A l b B m c C n d D o) : e1 e a A l b B m c C n d D o = e1 e c C n d D o a A l b B m := by
  simp only [e1]; rw [mul_comm (c + d), add_comm (c + d), ← neg_sub ((a * A + b * B) / _), neg_mul_neg]; congr 1
  simp only [Finset.mul_sum, gd_neg]; rw [Finset.sum_comm]; sc s hs; sc t ht; rw [add_comm s t, pow_add]
  --> s : ℕ;  hh✝¹ : s ∈ Finset.range (n + o + 1);  hs : s < n + o + 1;  t : ℕ
  --> hh✝ : t ∈ Finset.range (l + m + 1);  ht : t < l + m + 1  ⊢ (long)
  rcases neg_one_pow_eq_or ℝ t with h | h <;> rw [h] <;> ring
theorem qS_e (y z k w) : qS y z k w = e1 (rex w) (ra (qa y)) (nX (rA (qa y)) k) (ql y) (ra (qb y)) (nX (rA (qb y)) k) (qm y) (ra (qa z)) (nX (rA (qa z)) k) (ql z) (ra (qb z)) (nX (rA (qb z)) k) (qm z) := rfl
theorem qS_c (y z k w) : qS y z k w = qS z y k w := by rw [qS_e, qS_e, e1b]
def T2 (n : ℕ) (c : ℕ → ℕ → ℝ) (f : ℕ → Space → ℝ) (y : Config 2) : ℝ := ∑ a ∈ Finset.range (n), ∑ b ∈ Finset.range (n),  c a b * ten (f a) (f b) y
theorem T2_r (n c) {f : ℕ → Space → ℝ} (h : ∀ i, Rapid (f i)) : Rapid (T2 n c f) := by unfold T2; /-> ⊢ Rapid fun y => ∑ a ∈ Finset.range n, ∑ b ∈ Finset.range n, c a b * ten (f a) (f b) y -/ fp
theorem RB_lc (n c) {F : ℕ → Config 2 → ℝ} {G} (f : ∀ i, Rapid (F i)) (g : Rapid G) : RB (lc n c F) G = ∑ i ∈ Finset.range (n),  c i * RB (F i) G := by
  simp only [RB, ← integral_const_mul]; rw [← integral_finsetSum _ fun i _ => (iw RR_w (f i) g).const_mul _]
  --> ⊢ ∫ (y : Config 2), RR y * (lc n c F y * G y) = ∫ (a : Config 2), ∑ i ∈ Finset.range n, c i * (RR a * (F i a * G a))
  ic x; simp only [lc, Finset.sum_mul, Finset.mul_sum]; /-> x : Config 2  ⊢ ∑ i ∈ Finset.range n, RR x * (c i * F i x * G x) = ∑ i ∈ Finset.range n, c i * (RR x * (F i x * G x)) -/ sr
theorem RB_T (n c) {f : ℕ → Space → ℝ} {G} (h : ∀ i, Rapid (f i)) (g : Rapid G) : RB (T2 n c f) G = ∑ a ∈ Finset.range (n), ∑ b ∈ Finset.range (n),  c a b * RB (ten (f a) (f b)) G := by
  have : T2 n c f = lc n (fun _ => 1) fun a => lc n (c a) fun b => ten (f a) (f b) := by ext; /-> x✝ : Config 2  ⊢ T2 n c f x✝ = lc n (fun x => 1) (fun a => lc n (c a) fun b => ten (f a) (f b)) x✝ -/ simp [T2, lc]
  --> this : T2 n c f = lc n (fun x => 1) fun a => lc n (c a) fun b => ten (f a) (f b)
  rw [this, RB_lc _ _ (by unfold lc; fp) g]; sc a ha; /-> a : ℕ;  hh✝ : a ∈ Finset.range n;  ha : a < n  ⊢ 1 * RB (lc n (c a) fun b => ten (f a) (f b)) G = ∑ b ∈ Finset.range n, c a b * RB (ten (f a) (f b)) G -/ rw [one_mul, RB_lc _ _ (fun _ => rapid_ten (h _) (h _)) g]
theorem ERo (p) {b c d} (hb : Rapid b) (hc : Rapid c) (hd : Rapid d) : ER (orb p) b c d = ∑ i ∈ Finset.range (112),  oC p i * ER (bf i) b c d := by
  unfold ER; rw [← RB_lc _ _ (fun i => rapid_ten (bf_r i) hc) (rapid_ten hb hd)]; congr 1; ext; /-> x✝ : Config 2  ⊢ ten (orb p) c x✝ = lc 112 (oC p) (fun i => ten (bf i) c) x✝ -/ simp only [ten, orb, lc, Finset.sum_mul, mul_assoc]
def tA (A : ℕ) := T2 72 (tau A) fun a => bf (la A a)
@[fun_prop] theorem tA_r (A) : Rapid (tA A) := T2_r _ _ fun _ => bf_r _
def xi (p q : ℕ) (y : Config 2) : ℝ := T2 50 (yY p q) orb y + lc 4 (fun A => dl p A * dl q A) tA y
theorem xi_r (p q) : Rapid (xi p q) := by unfold xi T2 lc; /-> ⊢ Rapid fun y => ∑ a ∈ Finset.range 50, ∑ b ∈ Finset.range 50, yY p q a b * ten (orb a) (orb b) y + ∑ i ∈ Finset.range 4, (fun A => dl p A * dl q A) i * tA i y -/ fp
theorem RB_xi (p q) {G} (g : Rapid G) : RB (xi p q) G = (∑ a ∈ Finset.range (50), ∑ b ∈ Finset.range (50),  yY p q a b * RB (ten (orb a) (orb b)) G) + ∑ A ∈ Finset.range (4),  dl p A * dl q A * RB (tA A) G := by
  rw [← RB_T _ _ orb_r g, ← RB_lc _ _ tA_r g]; unfold RB
  --> ⊢ ∫ (y : Config 2), RR y * (xi p q y * G y) = (∫ (y : Config 2), RR y * (T2 50 (yY p q) orb y * G y)) + ∫ (y : Config 2), RR y * (lc 4 (fun A => dl p A * dl q A) tA y * G y)
  rw [← integral_add (iw RR_w (T2_r _ _ orb_r) g) (iw RR_w (by unfold lc; fp) g)]; ic x; unfold xi; /-> x : Config 2  ⊢ RR x * ((T2 50 (yY p q) orb x + lc 4 (fun A => dl p A * dl q A) tA x) * G x) = RR x * (T2 50 (yY p q) orb x * G x) + RR x * (lc 4 (fun A => dl p A * dl q A) tA x * G x) -/ ring
theorem xi_s (p q x y) : xi p q ![x, y] = xi q p ![y, x] := by
  have t (n c f) : T2 n c f ![x, y] = T2 n (fun a b => c b a) f ![y, x] := by
    unfold T2; rw [Finset.sum_comm]; /-> ⊢ ∑ y_1 ∈ Finset.range n, ∑ x_1 ∈ Finset.range n, c x_1 y_1 * ten (f x_1) (f y_1) ![x, y] = ∑ a ∈ Finset.range n, ∑ b ∈ Finset.range n, (fun a b => c b a) a b * ten (f a) (f b) ![y, x] -/ simp [ten, mul_comm]
  have a (a b) : yY p q b a = yY q p a b := by
    simp only [yY, tri, max_comm, min_comm]; by_cases k : p = q
    --> k : p = q  ⊢ (long)
    · rw [k]
    --> k : ¬p = q  ⊢ (long)
    · simp [dl, k, Ne.symm k]
  have b (A a b) : tau A b a = tau A a b := by simp only [tau, mul_comm]
  simp only [xi, lc, tA]; refine congrArg₂ _ ?_ ?_
  --> ⊢ T2 50 (yY p q) orb ![x, y] = T2 50 (yY q p) orb ![y, x]
  · rw [t]; /-> ⊢ T2 50 (fun a b => yY p q b a) orb ![y, x] = T2 50 (yY q p) orb ![y, x] -/ simp only [a]
  --> ⊢ ∑ i ∈ Finset.range 4, dl p i * dl q i * T2 72 (tau i) (fun a => bf (la i a)) ![x, y] = ∑ i ∈ Finset.range 4, dl q i * dl p i * T2 72 (tau i) (fun a => bf (la i a)) ![y, x]
  · sc A hA; /-> A : ℕ;  hh✝ : A ∈ Finset.range 4;  hA : A < 4  ⊢ dl p A * dl q A * T2 72 (tau A) (fun a => bf (la A a)) ![x, y] = dl q A * dl p A * T2 72 (tau A) (fun a => bf (la A a)) ![y, x] -/ rw [t, mul_comm (dl p A), show (fun a b => tau A b a) = tau A from funext₂ (b A)]
theorem RB_s (p q t s) : RB (xi p q) (xi t s) = RB (xi q p) (xi s t) := by
  unfold RB
  --> ⊢ ∫ (y : Config 2), RR y * (xi p q y * xi t s y) = ∫ (y : Config 2), RR y * (xi q p y * xi s t y)
  rw [(integral_two_particles (iw RR_w (xi_r p q) (xi_r t s))).1, (integral_two_particles (iw RR_w (xi_r q p) (xi_r s t))).2]
  --> ⊢ ∫ (y : Space) (z : Space), RR ![y, z] * (xi p q ![y, z] * xi t s ![y, z]) = ∫ (z : Space) (y : Space), RR ![y, z] * (xi q p ![y, z] * xi s t ![y, z])
  ic x; ic y; rw [xi_s p q, xi_s t s]; /-> x y : Space  ⊢ RR ![x, y] * (xi q p ![y, x] * xi s t ![y, x]) = RR ![y, x] * (xi q p ![y, x] * xi s t ![y, x]) -/ simp only [RR, Matrix.cons_val_zero, Matrix.cons_val_one, norm_sub_rev x y]
section
variable (h : Er.Facts)
include h
theorem eAO_eq {i j m n} (hi : i < 400) (hj : j < 400) (hm : m < 400) (hn : n < 400) : eAO i j m n = ER (bf i) (bf j) (bf m) (bf n) := by
  have P (p q) := add_pos (ra_pos p) (ra_pos q)
  --> P : ∀ (p q : ℕ), 0 < ra p + ra q
  trans ∑ w ∈ Finset.range (10),  rc w * ∏ k ∈ Finset.range 3, qS (qid i j k) (qid m n k) k w
  --> ⊢ eAO i j m n = ∑ w ∈ Finset.range 10, rc w * ∏ k ∈ Finset.range 3, qS (qid i j k) (qid m n k) k w
  · have k {e y z} (h : qk e y z = 1) (k w) : qT k e w = qS y z k w := by
      unfold qk at h; split_ifs at h with c
      --> c : q1 e = y ∧ q2 e = z ∨ q1 e = z ∧ q2 e = y;  h : 1 = 1
      rcases c with ⟨a, b⟩ | ⟨a, b⟩ <;> rw [qT, a, b]; /-> a : q1 e = z;  b : q2 e = y  ⊢ qS z y k w = qS y z k w -/ exact qS_c ..
    simp only [eAO]; split_ifs with c
    --> c : qk (qe (qid i j 0) (qid m n 0)) (qid i j 0) (qid m n 0) = 1 ∧ qk (qe (qid i j 1) (qid m n 1)) (qid i j 1) (qid m n 1) = 1 ∧ qk (qe (qid i j 2) (qid m n 2)) (qid i j 2) (qid m n 2) = 1
    --> ⊢ ∑ w ∈ Finset.range 10, rc w * (qT 0 (qe (qid i j 0) (qid m n 0)) w * qT 1 (qe (qid i j 1) (qid m n 1)) w * qT 2 (qe (qid i j 2) (qid m n 2)) w) = …
    · simp only [k c.1, k c.2.1, k c.2.2, P3]
    --> c : ¬(qk (qe (qid i j 0) (qid m n 0)) (qid i j 0) (qid m n 0) = 1 ∧ qk (qe (qid i j 1) (qid m n 1)) (qid i j 1) (qid m n 1) = 1 ∧ qk (qe (qid i j 2) (qid m n 2)) (qid i j 2) (qid m n 2) = 1)
    --> ⊢ … = ∑ w ∈ Finset.range 10, rc w * ∏ k ∈ Finset.range 3, qS (qid i j k) (qid m n k) k w
    · rfl
  --> ⊢ ∑ w ∈ Finset.range 10, rc w * ∏ k ∈ Finset.range 3, qS (qid i j k) (qid m n k) k w = ER (bf i) (bf j) (bf m) (bf n)
  have I (w) := iw (w_pair (gs_w (rex_p w)) 0 1) (rapid_ten (bf_r i) (bf_r m)) (rapid_ten (bf_r j) (bf_r n))
  --> I : ∀ (w : ℕ), Integrable (fun y => rexp (-rex w * ‖y 0 - y 1‖ ^ 2) * (ten (bf i) (bf m) y * ten (bf j) (bf n) y)) volume
  simp only [ER, RB, RR, GS, Finset.sum_mul, mul_assoc (rc _)]
  --> ⊢ … = ∫ (y : Config 2), ∑ x ∈ Finset.range 10, rc x * (rexp (-rex x * ‖y 0 - y 1‖ ^ 2) * (ten (bf i) (bf m) y * ten (bf j) (bf n) y))
  rw [integral_finsetSum _ fun w _ => (I w).const_mul _]; sc w hw
  --> w : ℕ;  hh✝ : w ∈ Finset.range 10;  hw : w < 10
  --> ⊢ … = ∫ (a : Config 2), rc w * (rexp (-rex w * ‖a 0 - a 1‖ ^ 2) * (ten (bf i) (bf m) a * ten (bf j) (bf n) a))
  rw [integral_const_mul, (integral_two_particles (I w)).1]; refine congrArg _ ?_
  --> ⊢ … = ∫ (y : Space) (z : Space), rexp (-rex w * ‖![y, z] 0 - ![y, z] 1‖ ^ 2) * (ten (bf i) (bf m) ![y, z] * ten (bf j) (bf n) ![y, z])
  refine Eq.trans ?_ ((e3 (rex_p w) (P (br i) (br j)) (P (br m) (br n)) (ctr (rA (br i))) (ctr (rA (br j))) (ctr (rA (br m))) (ctr (rA (br n))) (bl i ·) (bl j ·) (bl m ·) (bl n ·)).symm.trans ?_)
  --> ⊢ … = ∏ k, e1 (rex w) (ra (br i)) ((ctr (rA (br i))).ofLp k) (bl i ↑k) (ra (br j)) ((ctr (rA (br j))).ofLp k) (bl j ↑k) (ra (br m)) ((ctr (rA (br m))).ofLp k) (bl m ↑k) (ra (br n)) ((ctr (rA (br n))).ofLp k) (bl n ↑k)
  · rw [Finset.prod_range]; refine Finset.prod_congr rfl fun k _ => ?_
    --> k : Fin 3;  x✝ : k ∈ Finset.univ  ⊢ qS (qid i j ↑k) (qid m n ↑k) (↑k) w = …
    simp only [ctr_ap, qS_e]
    have s := fun p q r t => e1a (rex_p w) (P p q) (P r t)
    --> s : ∀ (p q r t : ℕ) (A B C D : ℝ) (l m n o : ℕ), e1 (rex w) (ra p) A l (ra q) B m (ra r) C n (ra t) D o = e1 (rex w) (ra q) B m (ra p) A l (ra r) C n (ra t) D o
    --> ⊢ (long)
    rcases h.1 i hi j hj k k.2 with ⟨a, b, c, d⟩ | ⟨a, b, c, d⟩ <;> rw [a, b, c, d] <;> rcases h.1 m hm n hn k k.2 with ⟨a, b, c, d⟩ | ⟨a, b, c, d⟩ <;> rw [a, b, c, d]
    --> a✝ : qa (qid i j ↑k) = br i;  b✝ : ql (qid i j ↑k) = bl i ↑k;  c✝ : qb (qid i j ↑k) = br j
    --> d✝ : qm (qid i j ↑k) = bl j ↑k;  a : qa (qid m n ↑k) = br n;  b : ql (qid m n ↑k) = bl n ↑k
    --> c : qb (qid m n ↑k) = br m;  d : qm (qid m n ↑k) = bl m ↑k
    --> ⊢ e1 (rex w) (ra (br i)) (nX (rA (br i)) ↑k) (bl i ↑k) (ra (br j)) (nX (rA (br j)) ↑k) (bl j ↑k) (ra (br n)) (nX (rA (br n)) ↑k) (bl n ↑k) (ra (br m)) (nX (rA (br m)) ↑k) (bl m ↑k) = e1 (rex w) (ra (br i)) (nX (rA (br i)) ↑k) (bl i ↑k) (ra (br j)) (nX (rA (br j)) ↑k) (bl j ↑k) (ra (br m)) (nX (rA (br m)) ↑k) (bl m ↑k) (ra (br n)) (nX (rA (br n)) ↑k) (bl n ↑k)
    · rw [e1b, s, e1b]
    --> a✝ : qa (qid i j ↑k) = br j;  b✝ : ql (qid i j ↑k) = bl j ↑k;  c✝ : qb (qid i j ↑k) = br i
    --> d✝ : qm (qid i j ↑k) = bl i ↑k;  a : qa (qid m n ↑k) = br m;  b : ql (qid m n ↑k) = bl m ↑k
    --> c : qb (qid m n ↑k) = br n;  d : qm (qid m n ↑k) = bl n ↑k
    --> ⊢ e1 (rex w) (ra (br j)) (nX (rA (br j)) ↑k) (bl j ↑k) (ra (br i)) (nX (rA (br i)) ↑k) (bl i ↑k) (ra (br m)) (nX (rA (br m)) ↑k) (bl m ↑k) (ra (br n)) (nX (rA (br n)) ↑k) (bl n ↑k) = e1 (rex w) (ra (br i)) (nX (rA (br i)) ↑k) (bl i ↑k) (ra (br j)) (nX (rA (br j)) ↑k) (bl j ↑k) (ra (br m)) (nX (rA (br m)) ↑k) (bl m ↑k) (ra (br n)) (nX (rA (br n)) ↑k) (bl n ↑k)
    · rw [s]
    --> a✝ : qa (qid i j ↑k) = br j;  b✝ : ql (qid i j ↑k) = bl j ↑k;  c✝ : qb (qid i j ↑k) = br i
    --> d✝ : qm (qid i j ↑k) = bl i ↑k;  a : qa (qid m n ↑k) = br n;  b : ql (qid m n ↑k) = bl n ↑k
    --> c : qb (qid m n ↑k) = br m;  d : qm (qid m n ↑k) = bl m ↑k
    --> ⊢ e1 (rex w) (ra (br j)) (nX (rA (br j)) ↑k) (bl j ↑k) (ra (br i)) (nX (rA (br i)) ↑k) (bl i ↑k) (ra (br n)) (nX (rA (br n)) ↑k) (bl n ↑k) (ra (br m)) (nX (rA (br m)) ↑k) (bl m ↑k) = e1 (rex w) (ra (br i)) (nX (rA (br i)) ↑k) (bl i ↑k) (ra (br j)) (nX (rA (br j)) ↑k) (bl j ↑k) (ra (br m)) (nX (rA (br m)) ↑k) (bl m ↑k) (ra (br n)) (nX (rA (br n)) ↑k) (bl n ↑k)
    · rw [s, e1b, s, e1b]
  --> ⊢ ∫ (x : Space) (y : Space), gto (ra (br i)) (ctr (rA (br i))) (fun x => bl i ↑x) x * gto (ra (br j)) (ctr (rA (br j))) (fun x => bl j ↑x) x * (gto (ra (br m)) (ctr (rA (br m))) (fun x => bl m ↑x) y * gto (ra (br n)) (ctr (rA (br n))) (fun x => bl n ↑x) y) * rexp (-rex w * ‖x - y‖ ^ 2) = …
  · ic x; ic y; simp only [ten, bf, gt3, Matrix.cons_val_zero, Matrix.cons_val_one]; /-> x y : Space  ⊢ … = rexp (-rex w * ‖x - y‖ ^ 2) * (gto (ra (br i)) (ctr (rA (br i))) (fun x => bl i ↑x) x * gto (ra (br m)) (ctr (rA (br m))) (fun x => bl m ↑x) y * (gto (ra (br j)) (ctr (rA (br j))) (fun x => bl j ↑x) x * gto (ra (br n)) (ctr (rA (br n))) (fun x => bl n ↑x) y)) -/ ring
theorem eT4_eq {a b} (ha : a < 50) (hb : b < 50) (p q) : eT4 (fi 25 a b) p q = ER (orb a) (orb b) (orb p) (orb q) := by
  have B (x) (l : x < 6328) : fa 56 x < 400 ∧ fb 56 x < 400 := by unfold fa fb; /-> ⊢ (if x % (2 * 56 + 1) ≤ x / (2 * 56 + 1) + 56 then x / (2 * 56 + 1) + 56 else 56 - 1 - x / (2 * 56 + 1)) < 400 ∧ (if x % (2 * 56 + 1) ≤ x / (2 * 56 + 1) + 56 then x % (2 * 56 + 1) else 2 * 56 - x % (2 * 56 + 1)) < 400 -/ split_ifs <;> omega
  have e0 {x y} (a : x < 6328) (b : y < 6328) : eP x y = _ := eAO_eq h (B x a).1 (B x a).2 (B y b).1 (B y b).2
  --> e0 : ∀ {x y : ℕ}, x < 6328 → y < 6328 → eP x y = ER (bf (fa 56 x)) (bf (fb 56 x)) (bf (fa 56 y)) (bf (fb 56 y))
  have T (p q) {c d} (hc : Rapid c) (hd : Rapid d) : ER c d (orb p) (orb q) = ∑ i ∈ Finset.range (112),  oC p i * ∑ j ∈ Finset.range (112),  oC q j * ER (bf i) (bf j) c d := by
    rw [ER3 hc hd (orb_r _) (orb_r _), ERo p (orb_r q) hc hd]; sc i hi; rw [ER1, ERo q (bf_r i) hc hd]; /-> i : ℕ;  hh✝ : i ∈ Finset.range 112;  hi : i < 112  ⊢ oC p i * ∑ i_1 ∈ Finset.range 112, oC q i_1 * ER (bf i_1) (bf i) c d = … -/ simp only [ER1 _ (bf i)]
  have e2 {x} (l : x < 6328) : eT2 x (fi 25 a b) = ER (bf (fa 56 x)) (bf (fb 56 x)) (orb a) (orb b) := by
    rw [← fold 25 (fun a b => ER (bf (fa 56 x)) (bf (fb 56 x)) (orb a) (orb b)) (by intros; apply ER2) ha hb, T _ _ (bf_r _) (bf_r _)]
    --> ⊢ eT2 x (fi 25 a b) = ∑ i ∈ Finset.range 112, oC (fa 25 (fi 25 a b)) i * ∑ j ∈ Finset.range 112, oC (fb 25 (fi 25 a b)) j * ER (bf i) (bf j) (bf (fa 56 x)) (bf (fb 56 x))
    simp only [eT2, eT1]; sc i hi; refine congrArg _ ?_; sc j hj
    --> i : ℕ;  hh✝¹ : i ∈ Finset.range 112;  hi : i < 112;  j : ℕ;  hh✝ : j ∈ Finset.range 112;  hj : j < 112
    --> ⊢ oC (fb 25 (fi 25 a b)) j * eT0 (fi 3164 x (fi 56 i j)) = …
    rw [eT0, fold 3164 eP (fun x a y b => by rw [e0 a b, e0 b a]; apply ER3 <;> apply bf_r) l (fi_lt 56 hi hj), e0 l (fi_lt 56 hi hj),
      fold 56 (fun i j => ER _ _ (bf i) (bf j)) (by intros; apply ER2) hi hj, ER3] <;> apply bf_r
  rw [T _ _ (orb_r _) (orb_r _)]; simp only [eT4, eT3]; sc i hi; refine congrArg _ ?_; sc j hj
  --> i : ℕ;  hh✝¹ : i ∈ Finset.range 112;  hi : i < 112;  j : ℕ;  hh✝ : j ∈ Finset.range 112;  hj : j < 112
  --> ⊢ oC q j * eT2 (fi 56 i j) (fi 25 a b) = oC q j * ER (bf i) (bf j) (orb a) (orb b)
  rw [e2 (fi_lt 56 hi hj), fold 56 (fun i j => ER (bf i) (bf j) (orb a) (orb b)) (by intros; apply ER1) hi hj]
theorem yQ_eq {p q t s} (hp : p < 50) (hq : q < 50) (ht : t < 50) (hs : s < 50) : yQ p q t s = RB (xi p q) (xi t s) := by
  have L (A a) : la A a < 400 := by unfold la; /-> ⊢ la0 A a % 400 < 400 -/ omega
  have z (a b : ℝ) [Decidable (a = 0)] : (if a = 0 then 0 else a * b) = a * b := by split_ifs with k <;> simp [k]
  have O (a b) := rapid_ten (orb_r a) (orb_r b)
  --> O : ∀ (a b : ℕ), Rapid (ten (orb a) (orb b))
  have r (A) {i j} (a : i < 400) (b : j < 400) : tR A i j = RB (ten (bf i) (bf j)) (tA A) := by
    rw [RB_c, tA, RB_T _ _ (fun _ => bf_r _) (by fp)]; /-> ⊢ tR A i j = ∑ a ∈ Finset.range 72, ∑ b ∈ Finset.range 72, tau A a b * RB (ten (bf (la A a)) (bf (la A b))) (ten (bf i) (bf j)) -/ simp only [tR, z, eAO_eq h (L _ _) a (L _ _) b, ER]
  have r2 (A p q) : tR2 A p q = RB (ten (orb p) (orb q)) (tA A) := by
    have : ten (orb p) (orb q) = T2 112 (fun i j => oC p i * oC q j) bf := by ext; simp only [ten, orb, lc, T2, Finset.sum_mul_sum]; /-> x✝ : Config 2  ⊢ ∑ i ∈ Finset.range 112, ∑ j ∈ Finset.range 112, oC p i * bf i (x✝ 0) * (oC q j * bf j (x✝ 1)) = ∑ a ∈ Finset.range 112, ∑ b ∈ Finset.range 112, oC p a * oC q b * (bf a (x✝ 0) * bf b (x✝ 1)) -/ sr
    rw [this, RB_T _ _ bf_r (tA_r A)]; simp only [tR2, tR1, tR0, Finset.mul_sum]; sc i hi; sc j hj; /-> i : ℕ;  hh✝¹ : i ∈ Finset.range 112;  hi : i < 112;  j : ℕ;  hh✝ : j ∈ Finset.range 112;  hj : j < 112  ⊢ oC p i * (oC q j * tR A i j) = oC p i * oC q j * RB (ten (bf i) (bf j)) (tA A) -/ rw [r A (by omega) (by omega), mul_assoc]
  have rr (A B) : tRR A B = RB (tA A) (tA B) := by
    rw [RB_c, tA, RB_T _ _ (fun _ => bf_r _) (tA_r A)]; /-> ⊢ tRR A B = ∑ a ∈ Finset.range 72, ∑ b ∈ Finset.range 72, tau B a b * RB (ten (bf (la B a)) (bf (la B b))) (tA A) -/ simp only [tRR, z, r A (L _ _) (L _ _)]
  have yr (p q) {t s} (ht : t < 50) : yR p q t s = RB (ten (orb t) (orb s)) (xi p q) := by
    rw [RB_c, RB_xi _ _ (O _ _), yR]; refine congrArg₂ _ ?_ ?_
    --> ⊢ ∑ a ∈ Finset.range 50, ∑ b ∈ Finset.range 50, yY p q a b * eT4 (fi 25 a t) s b = ∑ a ∈ Finset.range 50, ∑ b ∈ Finset.range 50, yY p q a b * RB (ten (orb a) (orb b)) (ten (orb t) (orb s))
    · sc a ha; sc b hb; /-> a : ℕ;  hh✝¹ : a ∈ Finset.range 50;  ha : a < 50;  b : ℕ;  hh✝ : b ∈ Finset.range 50;  hb : b < 50  ⊢ yY p q a b * eT4 (fi 25 a t) s b = yY p q a b * RB (ten (orb a) (orb b)) (ten (orb t) (orb s)) -/ rw [eT4_eq h ha ht, ER2, ER]
    --> ⊢ ∑ A ∈ Finset.range 4, dl p A * dl q A * tR2 A t s = ∑ A ∈ Finset.range 4, dl p A * dl q A * RB (tA A) (ten (orb t) (orb s))
    · sc A hA; /-> A : ℕ;  hh✝ : A ∈ Finset.range 4;  hA : A < 4  ⊢ dl p A * dl q A * tR2 A t s = dl p A * dl q A * RB (tA A) (ten (orb t) (orb s)) -/ rw [r2, RB_c]
  have y0 {z t s} (l : fi 25 t s ≤ z) : yQ0 z t s = RB (xi (fa 25 z) (fb 25 z)) (xi t s) := by
    rw [yQ0, if_pos l, RB_c, RB_xi _ _ (xi_r _ _)]; refine congrArg₂ _ ?_ ?_
    --> ⊢ ∑ a ∈ Finset.range 50, ∑ b ∈ Finset.range 50, yY t s a b * yT z a b = ∑ a ∈ Finset.range 50, ∑ b ∈ Finset.range 50, yY t s a b * RB (ten (orb a) (orb b)) (xi (fa 25 z) (fb 25 z))
    · sc a ha; sc b hb; /-> a : ℕ;  hh✝¹ : a ∈ Finset.range 50;  ha : a < 50;  b : ℕ;  hh✝ : b ∈ Finset.range 50;  hb : b < 50  ⊢ yY t s a b * yT z a b = yY t s a b * RB (ten (orb a) (orb b)) (xi (fa 25 z) (fb 25 z)) -/ rw [yT, yr _ _ ha]
    --> ⊢ ∑ A ∈ Finset.range 4, dl t A * dl s A * yU z A = ∑ A ∈ Finset.range 4, dl t A * dl s A * RB (tA A) (xi (fa 25 z) (fb 25 z))
    · sc A hA; rw [RB_c, RB_xi _ _ (tA_r A)]; /-> A : ℕ;  hh✝ : A ∈ Finset.range 4;  hA : A < 4  ⊢ dl t A * dl s A * yU z A = dl t A * dl s A * (∑ a ∈ Finset.range 50, ∑ b ∈ Finset.range 50, yY (fa 25 z) (fb 25 z) a b * RB (ten (orb a) (orb b)) (tA A) + ∑ A_1 ∈ Finset.range 4, dl (fa 25 z) A_1 * dl (fb 25 z) A_1 * RB (tA A_1) (tA A)) -/ simp only [yU, r2, rr]
  have fc (a b) : fi 25 a b = fi 25 b a := by
    unfold fi; /-> ⊢ (if b ≤ a then fo 25 a b else fo 25 b a) = if a ≤ b then fo 25 b a else fo 25 a b -/ split_ifs <;> first | rfl | omega | rw [show a = b by omega]
  have y1 {p q t s} (hp : p < 50) (hq : q < 50) (l : fi 25 t s ≤ fi 25 p q) : yQ1 p q t s = RB (xi p q) (xi t s) := by
    unfold yQ1; split_ifs with c
    --> c : q ≤ p  ⊢ yQ0 (fi 25 p q) t s = RB (xi p q) (xi t s)
    · rw [y0 l]; /-> ⊢ RB (xi (fa 25 (fi 25 p q)) (fb 25 (fi 25 p q))) (xi t s) = RB (xi p q) (xi t s) -/ simp only [fi, if_pos c, fo_sp (H := 25) hp c]
    --> c : ¬q ≤ p  ⊢ yQ0 (fi 25 p q) s t = RB (xi p q) (xi t s)
    · rw [y0 (by rwa [fc s t]), RB_s p q]; /-> ⊢ RB (xi (fa 25 (fi 25 p q)) (fb 25 (fi 25 p q))) (xi s t) = RB (xi q p) (xi s t) -/ simp only [fi, if_neg c, fo_sp (H := 25) hq (not_le.1 c).le]
  unfold yQ; split_ifs with c
  --> c : fi 25 t s ≤ fi 25 p q  ⊢ yQ1 p q t s = RB (xi p q) (xi t s)
  · exact y1 hp hq c
  --> c : ¬fi 25 t s ≤ fi 25 p q  ⊢ yQ1 t s p q = RB (xi p q) (xi t s)
  · rw [y1 ht hs (by omega), RB_c]
end

end W
end
end

-- Module Sd
section
noncomputable section
namespace W
open QM Numerics Real Filter Topology
set_option maxHeartbeats 1000000
open SpinOrbitals
theorem dl_eq : δ = dl := by ext p q; simp [δ, dl]
structure RD (r : ℕ) (g : ℕ → ℕ → ℝ) (G : ℕ → ℕ → ℕ → ℕ → ℝ) : Prop where
  gs : ∀ p q, g p q = g q p
  s1 : ∀ p q t s, G p q t s = G q p s t
  s2 : ∀ p q t s, G p q t s = G t s p q
  D : ∀ n (p q : ℕ → ℕ), psd n fun i j => G (p i) (q i) (p j) (q j)
  Gt : ∀ n (p q : ℕ → ℕ), psd n fun i j => dl (p i) (p j) * g (q i) (q j) - G (q i) (p j) (p i) (q j) / 3 - 2 / 3 * G (q i) (p j) (q j) (p i)
  Gs : ∀ n (p q : ℕ → ℕ), psd n fun i j => dl (p i) (p j) * g (q i) (q j) + G (q i) (p j) (p i) (q j) - g (p i) (q i) * g (p j) (q j)
  Q : ∀ n (p q : ℕ → ℕ), psd n fun i j => 2 * (dl (p i) (p j) * (dl (q i) (q j) - g (q i) (q j)) + dl (q i) (q j) * (dl (p i) (p j) - g (p i) (p j))) -
    dl (p i) (q j) * (dl (q i) (p j) - g (q i) (p j)) - dl (q i) (p j) * (dl (p i) (q j) - g (p i) (q j)) + G (p i) (q i) (p j) (q j)
  g0 : psd r g
  h : psd r fun p q => 2 * dl p q - g p q
  Z : psd r fun p q => 14 * g p q - ∑ k ∈ Finset.range (r),  G p k q k
  Y : psd r fun p q => dl p q * (30 - 2 * ∑ k ∈ Finset.range (r),  g k k) - 14 * g p q + ∑ k ∈ Finset.range (r),  G p k q k
  N : 0 ≤ 210 - 28 * (∑ k ∈ Finset.range (r),  g k k) + ∑ p ∈ Finset.range (r), ∑ k ∈ Finset.range (r),  G p k p k
def md (p s : ℕ) := 2 * p + s
section
variable (m : SpinOrbitals (· % 2) (spinCount 15 8))
theorem integ (n : ℕ) : ∀ (k : ℤ) (u : Fock), 0 ≤ (k : ℝ) * (k - 1) * inner ℝ u u - 2 * (k - 1) * (∑ p ∈ Finset.range (n),  inner ℝ (m.a p u) (m.a p u)) + ∑ p ∈ Finset.range (n), ∑ q ∈ Finset.range (n),  inner ℝ (m.a q (m.a p u)) (m.a q (m.a p u)) := by
  induction n with
  | zero =>
    --> ⊢ ∀ (k : ℤ) (u : Fock), 0 ≤ ↑k * (↑k - 1) * inner ℝ u u - 2 * (↑k - 1) * ∑ p ∈ Finset.range 0, inner ℝ ((m.a p) u) ((m.a p) u) + ∑ p ∈ Finset.range 0, ∑ q ∈ Finset.range 0, …
    intro k u
    --> k : ℤ;  u : Fock
    have : 0 ≤ k * (k - 1) := by rcases le_or_gt k 0 with h | h <;> nlinarith
    simp only [Finset.sum_range_zero, mul_zero, sub_zero, add_zero]
    --> ⊢ 0 ≤ ↑k * (↑k - 1) * inner ℝ u u
    exact mul_nonneg (by exact_mod_cast this) real_inner_self_nonneg
  | succ n ih =>
    --> ih : ∀ (k : ℤ) (u : Fock), 0 ≤ ↑k * (↑k - 1) * inner ℝ u u - 2 * (↑k - 1) * ∑ p ∈ Finset.range n, inner ℝ ((m.a p) u) ((m.a p) u) + ∑ p ∈ Finset.range n, ∑ q ∈ Finset.range n, inner ℝ ((m.a q) ((m.a p) u)) ((m.a q) ((m.a p) u))
    --> ⊢ ∀ (k : ℤ) (u : Fock), 0 ≤ ↑k * (↑k - 1) * inner ℝ u u - 2 * (↑k - 1) * ∑ p ∈ Finset.range (n + 1), inner ℝ ((m.a p) u) ((m.a p) u) + ∑ p ∈ Finset.range (n + 1), ∑ q ∈ Finset.range (n + 1), …
    intro k u
    --> k : ℤ;  u : Fock
    have a := ih (k - 1) (m.a n u); have b := ih k (m.c n u)
    --> a : 0 ≤ ↑(k - 1) * (↑(k - 1) - 1) * inner ℝ ((m.a n) u) ((m.a n) u) - 2 * (↑(k - 1) - 1) * ∑ p ∈ Finset.range n, inner ℝ ((m.a p) ((m.a n) u)) ((m.a p) ((m.a n) u)) + ∑ p ∈ Finset.range n, ∑ q ∈ Finset.range n, inner ℝ ((m.a q) ((m.a p) ((m.a n) u))) ((m.a q) ((m.a p) ((m.a n) u)))
    --> b : 0 ≤ ↑k * (↑k - 1) * inner ℝ ((m.c n) u) ((m.c n) u) - 2 * (↑k - 1) * ∑ p ∈ Finset.range n, inner ℝ ((m.a p) ((m.c n) u)) ((m.a p) ((m.c n) u)) + ∑ p ∈ Finset.range n, ∑ q ∈ Finset.range n, inner ℝ ((m.a q) ((m.a p) ((m.c n) u))) ((m.a q) ((m.a p) ((m.c n) u)))
    have c (v) : inner ℝ (m.c n v) (m.c n v) = inner ℝ v v - inner ℝ (m.a n v) (m.a n v) := by rw [m.inner_c]; /-> ⊢ δ n n * inner ℝ v v - inner ℝ ((m.a n) v) ((m.a n) v) = inner ℝ v v - inner ℝ ((m.a n) v) ((m.a n) v) -/ simp [δ]
    have d (p) (h : p < n) (v) : m.a p (m.c n v) = -m.c n (m.a p v) := by rw [m.ac]; /-> ⊢ δ p n • v - (m.c n) ((m.a p) v) = -(m.c n) ((m.a p) v) -/ simp [δ, h.ne]
    have e1 : (∑ p ∈ Finset.range (n),  inner ℝ (m.a p (m.c n u)) (m.a p (m.c n u))) = ∑ p ∈ Finset.range (n),  (inner ℝ (m.a p u) (m.a p u) - inner ℝ (m.a p (m.a n u)) (m.a p (m.a n u))) := by
      sc p h; /-> p : ℕ;  hh✝ : p ∈ Finset.range n;  h : p < n  ⊢ … = inner ℝ ((m.a p) u) ((m.a p) u) - … -/ rw [d p h, inner_neg_neg, c, m.aa n p, inner_neg_neg]
    have e2 : (∑ p ∈ Finset.range (n), ∑ q ∈ Finset.range (n),  inner ℝ (m.a q (m.a p (m.c n u))) (m.a q (m.a p (m.c n u)))) = ∑ p ∈ Finset.range (n), ∑ q ∈ Finset.range (n),  (inner ℝ (m.a q (m.a p u)) (m.a q (m.a p u)) - inner ℝ (m.a q (m.a p (m.a n u))) (m.a q (m.a p (m.a n u)))) := by
      sc p h; sc q k; rw [d p h, map_neg, d q k, neg_neg, c, m.aa n q, m.aa n p, map_neg, neg_neg]
    have e3 : (∑ p ∈ Finset.range (n),  inner ℝ (m.a n (m.a p u)) (m.a n (m.a p u))) = ∑ p ∈ Finset.range (n),  inner ℝ (m.a p (m.a n u)) (m.a p (m.a n u)) := by
      sc p h; /-> p : ℕ;  hh✝ : p ∈ Finset.range n;  h : p < n  ⊢ inner ℝ ((m.a n) ((m.a p) u)) ((m.a n) ((m.a p) u)) = inner ℝ ((m.a p) ((m.a n) u)) ((m.a p) ((m.a n) u)) -/ rw [m.aa n p, inner_neg_neg]
    rw [e1, e2, c] at b
    --> b : 0 ≤ ↑k * (↑k - 1) * (inner ℝ u u - inner ℝ ((m.a n) u) ((m.a n) u)) - 2 * (↑k - 1) * ∑ p ∈ Finset.range n, (inner ℝ ((m.a p) u) ((m.a p) u) - inner ℝ ((m.a p) ((m.a n) u)) ((m.a p) ((m.a n) u))) + ∑ p ∈ Finset.range n, ∑ q ∈ Finset.range n, (inner ℝ ((m.a q) ((m.a p) u)) ((m.a q) ((m.a p) u)) - inner ℝ ((m.a q) ((m.a p) ((m.a n) u))) ((m.a q) ((m.a p) ((m.a n) u))))
    simp only [Finset.sum_sub_distrib] at b
    --> b : 0 ≤ … - 2 * (↑k - 1) * (∑ x ∈ Finset.range n, inner ℝ ((m.a x) u) ((m.a x) u) - ∑ x ∈ Finset.range n, inner ℝ ((m.a x) ((m.a n) u)) ((m.a x) ((m.a n) u))) + (∑ x ∈ Finset.range n, ∑ x_1 ∈ Finset.range n, inner ℝ ((m.a x_1) ((m.a x) u)) ((m.a x_1) ((m.a x) u)) - ∑ x ∈ Finset.range n, ∑ x_1 ∈ Finset.range n, inner ℝ ((m.a x_1) ((m.a x) ((m.a n) u))) ((m.a x_1) ((m.a x) ((m.a n) u))))
    simp only [Finset.sum_range_succ, Finset.sum_add_distrib, e3]; push_cast at a
    --> a : 0 ≤ (↑k - 1) * (↑k - 1 - 1) * inner ℝ ((m.a n) u) ((m.a n) u) - 2 * (↑k - 1 - 1) * … + …
    --> ⊢ (long)
    linarith [real_inner_self_nonneg (x := m.a n (m.a n u))]
theorem sum_md (r) (f : ℕ → ℝ) : (∑ p ∈ Finset.range (2 * r),  f p) = ∑ p ∈ Finset.range (r),  (f (md p 0) + f (md p 1)) := by
  induction r with
  | zero => simp
  | succ r ih => rw [Nat.mul_succ]; simp only [Finset.sum_range_succ, ih, md, add_zero, add_assoc]
theorem rd_m (r) : RD r (fun p q => ∑ a ∈ Finset.range (2),  m.γ (md p a) (md q a)) fun p q t s => ∑ a ∈ Finset.range (2), ∑ b ∈ Finset.range (2),  m.Γ (md p a) (md q b) (md t a) (md s b) := by
  have S (f : ℕ → ℝ) : (∑ a ∈ Finset.range (2),  f a) = f 0 + f 1 := by simp [Finset.sum_range_succ]
  have d0 (p q a) : δ (md p a) (md q a) = dl p q := by simp [δ, dl, md]
  have d1 (p q) : δ (md p 0) (md q 1) = 0 := if_neg (by unfold md; /-> p q : ℕ  ⊢ ¬2 * p + 0 = 2 * q + 1 -/ omega)
  have d2 (p q) : δ (md p 1) (md q 0) = 0 := if_neg (by unfold md; /-> p q : ℕ  ⊢ ¬2 * p + 1 = 2 * q + 0 -/ omega)
  have m0 (p) : md p 0 % 2 = 0 := by unfold md; /-> ⊢ (2 * p + 0) % 2 = 0 -/ omega
  have m1 (p) : md p 1 % 2 = 1 := by unfold md; /-> ⊢ (2 * p + 1) % 2 = 1 -/ omega
  have L (p q t s) : m.Γ p q t s = -m.Γ q p t s := by unfold Γ; /-> ⊢ inner ℝ ((m.a q) ((m.a p) m.Ψ)) ((m.a s) ((m.a t) m.Ψ)) = -inner ℝ ((m.a p) ((m.a q) m.Ψ)) ((m.a s) ((m.a t) m.Ψ)) -/ rw [m.aa q p, inner_neg_left]
  have R (p q t s) : m.Γ p q t s = -m.Γ p q s t := by unfold Γ; /-> ⊢ inner ℝ ((m.a q) ((m.a p) m.Ψ)) ((m.a s) ((m.a t) m.Ψ)) = -inner ℝ ((m.a q) ((m.a p) m.Ψ)) ((m.a t) ((m.a s) m.Ψ)) -/ rw [m.aa s t, inner_neg_right]
  have C (p q t s) : m.Γ p q t s = m.Γ t s p q := real_inner_comm _ _
  have c (p q) : m.γ p q = m.γ q p := real_inner_comm _ _
  have X (p q t s) : m.Γ p q t s = m.Γ q p s t := by rw [L, R, neg_neg]
  have fg (p q) : inner ℝ (m.a p m.Ψ) (m.a q m.Ψ) = m.γ p q := rfl
  have fG (p q t s) : inner ℝ (m.a q (m.a p m.Ψ)) (m.a s (m.a t m.Ψ)) = m.Γ p q t s := rfl
  have O (s) (hs : s < 2) (v : ℕ → Fock) : psd r fun i j => inner ℝ (v i) (m.total s (v j)) - ∑ k ∈ Finset.range (r),  inner ℝ (m.a (md k s) (v i)) (m.a (md k s) (v j)) := by
    refine psd_congr (m.psd_outside s (I := (Finset.range r).image (md · s)) (by simp [md]; omega) r v) fun i _ j _ => ?_
    --> i : ℕ;  x✝¹ : i < r;  j : ℕ;  x✝ : j < r
    --> ⊢ inner ℝ (v i) ((m.total s) (v j)) - ∑ r ∈ Finset.image (fun x => md x s) (Finset.range r), inner ℝ ((m.a r) (v i)) ((m.a r) (v j)) = …
    rw [Finset.sum_image (by intro a _ b _; /-> a : ℕ;  a✝¹ : a ∈ ↑(Finset.range r);  b : ℕ;  a✝ : b ∈ ↑(Finset.range r)  ⊢ (fun x => md x s) a = (fun x => md x s) b → a = b -/ simp [md])]
  have n0 : (spinCount 15 8 0 : ℝ) = 8 := by simp [spinCount]
  have n1 : (spinCount 15 8 1 : ℝ) = 7 := by simp [spinCount]
  have k : δ 0 0 = 1 ∧ δ 1 1 = 1 ∧ δ 0 1 = 0 ∧ δ 1 0 = 0 := by simp [δ]
  refine ⟨fun p q => ?_, fun p q t s => ?_, fun p q t s => ?_, fun n p q => ?_, fun n p q => ?_, fun n p q => ?_, fun n p q => ?_, ?_, ?_, ?_, ?_, ?_⟩
  --> p q : ℕ  ⊢ ∑ a ∈ Finset.range 2, m.γ (md p a) (md q a) = ∑ a ∈ Finset.range 2, m.γ (md q a) (md p a)
  · sc a h; /-> a : ℕ;  hh✝ : a ∈ Finset.range 2;  h : a < 2  ⊢ m.γ (md p a) (md q a) = m.γ (md q a) (md p a) -/ exact c _ _
  --> p q t s : ℕ
  --> ⊢ … = ∑ a ∈ Finset.range 2, ∑ b ∈ Finset.range 2, m.Γ (md q a) (md p b) (md s a) (md t b)
  · rw [Finset.sum_comm]; sc a h; sc b h; /-> a : ℕ;  hh✝¹ : a ∈ Finset.range 2;  h✝ : a < 2;  b : ℕ;  hh✝ : b ∈ Finset.range 2;  h : b < 2  ⊢ m.Γ (md p b) (md q a) (md t b) (md s a) = m.Γ (md q a) (md p b) (md s a) (md t b) -/ exact X _ _ _ _
  --> p q t s : ℕ
  --> ⊢ … = ∑ a ∈ Finset.range 2, ∑ b ∈ Finset.range 2, m.Γ (md t a) (md s b) (md p a) (md q b)
  · sc a h; sc b h; /-> a : ℕ;  hh✝¹ : a ∈ Finset.range 2;  h✝ : a < 2;  b : ℕ;  hh✝ : b ∈ Finset.range 2;  h : b < 2  ⊢ m.Γ (md p a) (md q b) (md t a) (md s b) = m.Γ (md t a) (md s b) (md p a) (md q b) -/ exact C _ _ _ _
  --> n : ℕ;  p q : ℕ → ℕ
  --> ⊢ psd n fun i j => ∑ a ∈ Finset.range 2, ∑ b ∈ Finset.range 2, m.Γ (md (p i) a) (md (q i) b) (md (p j) a) (md (q j) b)
  · have P (a b) := Fock.psd_inner n fun i => m.a (md (q i) b) (m.a (md (p i) a) m.Ψ)
    --> P : ∀ (a b : ℕ), psd n fun i j => inner ℝ ((m.a (md (q i) b)) ((m.a (md (p i) a)) m.Ψ)) ((m.a (md (q j) b)) ((m.a (md (p j) a)) m.Ψ))
    simp only [S]; /-> ⊢ psd n fun i j => m.Γ (md (p i) 0) (md (q i) 0) (md (p j) 0) (md (q j) 0) + m.Γ (md (p i) 0) (md (q i) 1) (md (p j) 0) (md (q j) 1) + (m.Γ (md (p i) 1) (md (q i) 0) (md (p j) 1) (md (q j) 0) + m.Γ (md (p i) 1) (md (q i) 1) (md (p j) 1) (md (q j) 1)) -/ exact psd_add (psd_add (P 0 0) (P 0 1)) (psd_add (P 1 0) (P 1 1))
  --> n : ℕ;  p q : ℕ → ℕ
  --> ⊢ psd n fun i j => dl (p i) (p j) * ∑ a ∈ Finset.range 2, m.γ (md (q i) a) (md (q j) a) - (∑ a ∈ Finset.range 2, ∑ b ∈ Finset.range 2, m.Γ (md (q i) a) (md (p j) b) (md (p i) a) (md (q j) b)) / 3 - 2 / 3 * ∑ a ∈ Finset.range 2, ∑ b ∈ Finset.range 2, m.Γ (md (q i) a) (md (p j) b) (md (q j) a) (md (p i) b)
  · let v (a b i) := m.c (md (p i) a) (m.a (md (q i) b) m.Ψ)
    have P := psd_add (Fock.psd_inner n (v 0 1)) (Fock.psd_inner n (v 1 0))
    --> P : psd n fun i j => inner ℝ (v 0 1 i) (v 0 1 j) + inner ℝ (v 1 0 i) (v 1 0 j)
    have P := psd_add (psd_add P P) (Fock.psd_inner n fun i => v 0 0 i - v 1 1 i)
    --> P : psd n fun i j => … + (inner ℝ (v 0 1 i) (v 0 1 j) + inner ℝ (v 1 0 i) (v 1 0 j)) + inner ℝ (v 0 0 i - v 1 1 i) (v 0 0 j - v 1 1 j)
    have th {A} (h : psd n A) : psd n fun i j => A i j / 3 := fun x => by
      --> A : ℕ → ℕ → ℝ;  h : psd n A;  x : ℕ → ℝ
      refine (div_nonneg (h x) (by norm_num : (0:ℝ) ≤ 3)).trans_eq ?_
      --> ⊢ (∑ i ∈ Finset.range n, ∑ j ∈ Finset.range n, x i * A i j * x j) / 3 = …
      simp only [Finset.sum_div]; /-> ⊢ ∑ x_1 ∈ Finset.range n, ∑ i ∈ Finset.range n, x x_1 * A x_1 i * x i / 3 = ∑ x_1 ∈ Finset.range n, ∑ x_2 ∈ Finset.range n, x x_1 * (A x_1 x_2 / 3) * x x_2 -/ sr
    refine psd_congr (th P) fun i _ j _ => ?_
    --> i : ℕ;  x✝¹ : i < n;  j : ℕ;  x✝ : j < n
    --> ⊢ (inner ℝ (v 0 1 i) (v 0 1 j) + inner ℝ (v 1 0 i) (v 1 0 j) + (inner ℝ (v 0 1 i) (v 0 1 j) + inner ℝ (v 1 0 i) (v 1 0 j)) + inner ℝ (v 0 0 i - v 1 1 i) (v 0 0 j - v 1 1 j)) / 3 = …
    simp only [v, inner_sub_left, inner_sub_right, m.G, S, d0, d1, d2]
    have e (a b) := R (md (q i) a) (md (p j) b) (md (p i) a) (md (q j) b)
    --> e : ∀ (a b : ℕ), m.Γ (md (q i) a) (md (p j) b) (md (p i) a) (md (q j) b) = -m.Γ (md (q i) a) (md (p j) b) (md (q j) b) (md (p i) a)
    --> ⊢ (long)
    linarith [e 0 0, e 0 1, e 1 0, e 1 1]
  --> n : ℕ;  p q : ℕ → ℕ
  --> ⊢ psd n fun i j => dl (p i) (p j) * ∑ a ∈ Finset.range 2, m.γ (md (q i) a) (md (q j) a) + ∑ a ∈ Finset.range 2, ∑ b ∈ Finset.range 2, m.Γ (md (q i) a) (md (p j) b) (md (p i) a) (md (q j) b) - (∑ a ∈ Finset.range 2, m.γ (md (p i) a) (md (q i) a)) * ∑ a ∈ Finset.range 2, m.γ (md (p j) a) (md (q j) a)
  · refine psd_congr (Fock.psd_inner n fun i => m.c (md (p i) 0) (m.a (md (q i) 0) m.Ψ) + m.c (md (p i) 1) (m.a (md (q i) 1) m.Ψ) - (∑ a ∈ Finset.range (2),  m.γ (md (p i) a) (md (q i) a)) • m.Ψ) fun i _ j _ => ?_
    --> i : ℕ;  x✝¹ : i < n;  j : ℕ;  x✝ : j < n  ⊢ (long)
    have a (p q) : inner ℝ (m.c p (m.a q m.Ψ)) m.Ψ = m.γ p q := by rw [m.adjoint, fg, c]
    have b (p q) : inner ℝ m.Ψ (m.c p (m.a q m.Ψ)) = m.γ p q := by rw [real_inner_comm, a]
    simp only [inner_sub_left, inner_sub_right, inner_add_left, inner_add_right, real_inner_smul_left, real_inner_smul_right, m.G, S, d0, d1, d2, a, b, m.normal]
    have e (a b) := R (md (q i) a) (md (p j) b) (md (p i) a) (md (q j) b)
    --> e : ∀ (a b : ℕ), m.Γ (md (q i) a) (md (p j) b) (md (p i) a) (md (q j) b) = -m.Γ (md (q i) a) (md (p j) b) (md (q j) b) (md (p i) a)
    --> ⊢ (long)
    linarith [e 0 0, e 0 1, e 1 0, e 1 1]
  --> n : ℕ;  p q : ℕ → ℕ  ⊢ (long)
  · have P (a b) := Fock.psd_inner n fun i => m.c (md (p i) a) (m.c (md (q i) b) m.Ψ)
    --> P : ∀ (a b : ℕ), psd n fun i j => inner ℝ ((m.c (md (p i) a)) ((m.c (md (q i) b)) m.Ψ)) ((m.c (md (p j) a)) ((m.c (md (q j) b)) m.Ψ))
    --> ⊢ (long)
    refine psd_congr (psd_add (psd_add (P 0 0) (P 0 1)) (psd_add (P 1 0) (P 1 1))) fun i _ j _ => ?_
    --> i : ℕ;  x✝¹ : i < n;  j : ℕ;  x✝ : j < n  ⊢ (long)
    simp only [m.Q, S, d0, d1, d2, c (md (q j) _), c (md (p j) _), C (md (p j) _)]; ring
  --> ⊢ psd r fun p q => ∑ a ∈ Finset.range 2, m.γ (md p a) (md q a)
  · have P (a) := Fock.psd_inner r fun i => m.a (md i a) m.Ψ
    --> P : ∀ (a : ℕ), psd r fun i j => inner ℝ ((m.a (md i a)) m.Ψ) ((m.a (md j a)) m.Ψ)
    simp only [S]; /-> ⊢ psd r fun p q => m.γ (md p 0) (md q 0) + m.γ (md p 1) (md q 1) -/ exact psd_add (P 0) (P 1)
  --> ⊢ psd r fun p q => 2 * dl p q - ∑ a ∈ Finset.range 2, m.γ (md p a) (md q a)
  · have P (a) := Fock.psd_inner r fun i => m.c (md i a) m.Ψ
    --> P : ∀ (a : ℕ), psd r fun i j => inner ℝ ((m.c (md i a)) m.Ψ) ((m.c (md j a)) m.Ψ)
    refine psd_congr (psd_add (P 0) (P 1)) fun i _ j _ => ?_
    --> i : ℕ;  x✝¹ : i < r;  j : ℕ;  x✝ : j < r
    --> ⊢ inner ℝ ((m.c (md i 0)) m.Ψ) ((m.c (md j 0)) m.Ψ) + inner ℝ ((m.c (md i 1)) m.Ψ) ((m.c (md j 1)) m.Ψ) = 2 * dl i j - ∑ a ∈ Finset.range 2, m.γ (md i a) (md j a)
    simp only [m.inner_c, m.normal, fg, d0, S, c (md j _)]; /-> ⊢ dl i j * 1 - m.γ (md i 0) (md j 0) + (dl i j * 1 - m.γ (md i 1) (md j 1)) = 2 * dl i j - (m.γ (md i 0) (md j 0) + m.γ (md i 1) (md j 1)) -/ ring
  --> ⊢ psd r fun p q => 14 * … - ∑ k ∈ Finset.range r, ∑ a ∈ Finset.range 2, ∑ b ∈ Finset.range 2, m.Γ (md p a) (md k b) (md q a) (md k b)
  · have P (a) := psd_add (O 0 (by simp) fun i => m.a (md i a) m.Ψ) (O 1 (by simp) fun i => m.a (md i a) m.Ψ)
    --> P : ∀ (a : ℕ), psd r fun i j => inner ℝ ((m.a (md i a)) m.Ψ) ((m.total 0) ((m.a (md j a)) m.Ψ)) - ∑ k ∈ Finset.range r, inner ℝ ((m.a (md k 0)) ((m.a (md i a)) m.Ψ)) ((m.a (md k 0)) ((m.a (md j a)) m.Ψ)) + (inner ℝ ((m.a (md i a)) m.Ψ) ((m.total 1) ((m.a (md j a)) m.Ψ)) - ∑ k ∈ Finset.range r, inner ℝ ((m.a (md k 1)) ((m.a (md i a)) m.Ψ)) ((m.a (md k 1)) ((m.a (md j a)) m.Ψ)))
    refine psd_congr (psd_add (P 0) (P 1)) fun i _ j _ => ?_
    --> i : ℕ;  x✝¹ : i < r;  j : ℕ;  x✝ : j < r  ⊢ (long)
    simp only [fG, m.total_a, m.total_Ψ, map_smul, inner_sub_right, real_inner_smul_right, fg, m0, m1, n0, n1, k, S, Finset.sum_add_distrib]; ring
  --> ⊢ psd r fun p q => dl p q * (30 - 2 * ∑ k ∈ Finset.range r, ∑ a ∈ Finset.range 2, m.γ (md k a) (md k a)) - 14 * … + ∑ k ∈ Finset.range r, ∑ a ∈ Finset.range 2, ∑ b ∈ Finset.range 2, m.Γ (md p a) (md k b) (md q a) (md k b)
  · have P (a) := psd_add (O 0 (by simp) fun i => m.c (md i a) m.Ψ) (O 1 (by simp) fun i => m.c (md i a) m.Ψ)
    --> P : ∀ (a : ℕ), psd r fun i j => inner ℝ ((m.c (md i a)) m.Ψ) ((m.total 0) ((m.c (md j a)) m.Ψ)) - ∑ k ∈ Finset.range r, inner ℝ ((m.a (md k 0)) ((m.c (md i a)) m.Ψ)) ((m.a (md k 0)) ((m.c (md j a)) m.Ψ)) + (inner ℝ ((m.c (md i a)) m.Ψ) ((m.total 1) ((m.c (md j a)) m.Ψ)) - ∑ k ∈ Finset.range r, inner ℝ ((m.a (md k 1)) ((m.c (md i a)) m.Ψ)) ((m.a (md k 1)) ((m.c (md j a)) m.Ψ)))
    refine psd_congr (psd_transpose (psd_add (P 0) (P 1))) fun i hi j hj => ?_
    --> i : ℕ;  hi : i < r;  j : ℕ;  hj : j < r  ⊢ (long)
    have a (p q) : inner ℝ (m.c p (m.a q m.Ψ)) m.Ψ = m.γ q p := by rw [m.adjoint, fg]
    have b (p q) : inner ℝ m.Ψ (m.c p (m.a q m.Ψ)) = m.γ p q := by rw [real_inner_comm, a, c]
    have e (k p q) : inner ℝ (m.a k (m.c p m.Ψ)) (m.a k (m.c q m.Ψ)) = δ k p * δ k q - δ k p * m.γ q k - δ k q * m.γ k p + δ p q * m.γ k k - m.Γ q k p k := by
      simp only [m.ac, inner_sub_left, inner_sub_right, real_inner_smul_left, real_inner_smul_right, m.G, a, b, m.normal]; rw [X k q]; /-> ⊢ δ k q * (δ k p * 1) - δ k q * m.γ k p - (δ k p * m.γ q k - (δ p q * m.γ k k - m.Γ q k p k)) = … -/ ring
    have f (i) (h : i < r) (F : ℕ → ℝ) : (∑ k ∈ Finset.range (r),  dl k i * F k) = F i := by simp [dl, h]
    have ds : dl j i = dl i j := by simp [dl, eq_comm]
    simp only [e, m.total_c, m.total_Ψ, map_smul, inner_add_right, real_inner_smul_right, m.inner_c, m.normal, fg, m0, m1, n0, n1, k, S, d0, d1, d2, zero_mul, Finset.sum_const_zero, Finset.sum_add_distrib, Finset.sum_sub_distrib, f i hi, f j hj, ← Finset.mul_sum, ds]; ring
  --> ⊢ 0 ≤ 210 - 28 * ∑ k ∈ Finset.range r, ∑ a ∈ Finset.range 2, m.γ (md k a) (md k a) + ∑ p ∈ Finset.range r, ∑ k ∈ Finset.range r, ∑ a ∈ Finset.range 2, ∑ b ∈ Finset.range 2, m.Γ (md p a) (md k b) (md p a) (md k b)
  · have := integ m (2 * r) 15 m.Ψ
    --> this : 0 ≤ ↑15 * (↑15 - 1) * inner ℝ m.Ψ m.Ψ - 2 * (↑15 - 1) * ∑ p ∈ Finset.range (2 * r), inner ℝ ((m.a p) m.Ψ) ((m.a p) m.Ψ) + ∑ p ∈ Finset.range (2 * r), ∑ q ∈ Finset.range (2 * r), inner ℝ ((m.a q) ((m.a p) m.Ψ)) ((m.a q) ((m.a p) m.Ψ))
    simp only [fg, fG, m.normal, sum_md, Finset.sum_add_distrib] at this
    simp only [S, Finset.sum_add_distrib]; push_cast at this; linarith
end
theorem rd_ex {ψ : Config 15 → ℝ} (hP : Pauli 8 ψ) (hψ : Rapid ψ) (nm : ∫ x, ψ x ^ 2 = 1) (r) {f : ℕ → Space → ℝ} (hf : ∀ i, Rapid (f i))
    (h : psd (2 * r) fun p q => dl p q - dl (p % 2) (q % 2) * ∫ y, f (p / 2) y * f (q / 2) y) :
    ∃ g G, RD r g G ∧ (∀ p < r, ∀ q < r, g p q = g1 (Fock.embed 8 ψ) (f p) (f q)) ∧
      ∀ p < r, ∀ q < r, ∀ t < r, ∀ s < r, G p q t s = g2 (Fock.embed 8 ψ) (f p) (f q) (f t) (f s) := by
  obtain ⟨m, a, b⟩ := exists_spinOrbitals (n := 2 * r) (· % 2) (f := fun p => f (p / 2)) (by norm_num) hP hψ nm (fun _ _ => hf _) (by rw [dl_eq]; /-> ⊢ psd (2 * r) fun p q => dl p q - dl (p % 2) (q % 2) * ∫ (y : Space), f (p / 2) y * f (q / 2) y -/ exact h)
  --> m : SpinOrbitals (fun x => x % 2) (spinCount 15 8)
  --> a : ∀ p < 2 * r, ∀ q < 2 * r, p % 2 = q % 2 → m.γ p q = spinRdm₁ 8 ψ (p % 2) (f (p / 2)) (f (q / 2))
  --> b : ∀ p < 2 * r, ∀ q < 2 * r, ∀ r_1 < 2 * r, ∀ s < 2 * r, p % 2 = r_1 % 2 → q % 2 = s % 2 → m.Γ p q r_1 s = spinRdm₂ 8 ψ (p % 2) (q % 2) (f (p / 2)) (f (q / 2)) (f (r_1 / 2)) (f (s / 2))
  have u (p s) (h : s < 2) : md p s % 2 = s ∧ md p s / 2 = p := by unfold md; /-> ⊢ (2 * p + s) % 2 = s ∧ (2 * p + s) / 2 = p -/ omega
  have v {p s} (k : p < r) (h : s < 2) : md p s < 2 * r := by unfold md; /-> ⊢ 2 * p + s < 2 * r -/ omega
  refine ⟨_, _, rd_m m r, fun p hp q hq => ?_, fun p hp q hq t ht s hs => ?_⟩
  --> p : ℕ;  hp : p < r;  q : ℕ;  hq : q < r
  --> ⊢ ∑ a ∈ Finset.range 2, m.γ (md p a) (md q a) = g1 (Fock.embed 8 ψ) (f p) (f q)
  · sc x hx; rw [a _ (v hp hx) _ (v hq hx) (by simp only [u _ _ hx]), Fock.inner_destroy₁ _ hP hψ (hf _) (hf _)]; /-> x : ℕ;  hh✝ : x ∈ Finset.range 2;  hx : x < 2  ⊢ spinRdm₁ 8 ψ (md p x % 2) (f (md p x / 2)) (f (md q x / 2)) = spinRdm₁ 8 ψ x (f p) (f q) -/ simp only [u _ _ hx]
  --> p : ℕ;  hp : p < r;  q : ℕ;  hq : q < r;  t : ℕ;  ht : t < r;  s : ℕ;  hs : s < r
  --> ⊢ ∑ a ∈ Finset.range 2, ∑ b ∈ Finset.range 2, m.Γ (md p a) (md q b) (md t a) (md s b) = …
  · sc x hx; sc y hy
    --> x : ℕ;  hh✝¹ : x ∈ Finset.range 2;  hx : x < 2;  y : ℕ;  hh✝ : y ∈ Finset.range 2;  hy : y < 2
    --> ⊢ m.Γ (md p x) (md q y) (md t x) (md s y) = inner ℝ ((Fock.destroy y (f q)) ((Fock.destroy x (f p)) (Fock.embed 8 ψ))) ((Fock.destroy y (f s)) ((Fock.destroy x (f t)) (Fock.embed 8 ψ)))
    rw [b _ (v hp hx) _ (v hq hy) _ (v ht hx) _ (v hs hy) (by simp only [u _ _ hx]) (by simp only [u _ _ hy]), Fock.inner_destroy₂ _ _ hP hψ (hf _) (hf _) (hf _) (hf _)]
    --> ⊢ spinRdm₂ 8 ψ (md p x % 2) (md q y % 2) (f (md p x / 2)) (f (md q y / 2)) (f (md t x / 2)) (f (md s y / 2)) = spinRdm₂ 8 ψ x y (f p) (f q) (f t) (f s)
    simp only [u _ _ hx, u _ _ hy]

end W
end
end

-- Module Cs
section
noncomputable section
namespace W
open QM Numerics Real Filter Topology
set_option maxHeartbeats 1000000
def L2 (f : ℕ → ℕ → ℝ) := ∑ a ∈ Finset.range (50), ∑ b ∈ Finset.range (50),  f a b
def L4 (f : ℕ → ℕ → ℕ → ℕ → ℝ) := ∑ a ∈ Finset.range (50), ∑ b ∈ Finset.range (50), ∑ c ∈ Finset.range (50), ∑ d ∈ Finset.range (50),  f a b c d
def Po (F f) (c : ℝ) := 0 ≤ L4 F + L2 f + c
theorem Po.add {F f c G g d} (a : Po F f c) (b : Po G g d) : Po (F + G) (f + g) (c + d) := by
  simp only [Po, L2, L4, Pi.add_apply, Finset.sum_add_distrib] at *; linarith
theorem Po.cg {F f c G g d} (a : Po F f c) (x : ∀ a b c d, G a b c d = F a b c d) (y : ∀ a b, g a b = f a b) (z : d = c) : Po G g d := by
  rwa [z, funext₂ y, show G = F by ext; /-> x✝³ x✝² x✝¹ x✝ : ℕ  ⊢ G x✝³ x✝² x✝¹ x✝ = F x✝³ x✝² x✝¹ x✝ -/ apply x]
theorem p12 (f) : L4 f = L4 fun a b c d => f b a c d := Finset.sum_comm
theorem p23 (f) : L4 f = L4 fun a b c d => f a c b d := by unfold L4; sc a h; /-> a : ℕ;  hh✝ : a ∈ Finset.range 50;  h : a < 50  ⊢ ∑ b ∈ Finset.range 50, ∑ c ∈ Finset.range 50, ∑ d ∈ Finset.range 50, f a b c d = ∑ b ∈ Finset.range 50, ∑ c ∈ Finset.range 50, ∑ d ∈ Finset.range 50, (fun a b c d => f a c b d) a b c d -/ exact Finset.sum_comm
theorem p34 (f) : L4 f = L4 fun a b c d => f a b d c := by unfold L4; sc a h; sc b k; /-> a : ℕ;  hh✝¹ : a ∈ Finset.range 50;  h : a < 50;  b : ℕ;  hh✝ : b ∈ Finset.range 50;  k : b < 50  ⊢ ∑ c ∈ Finset.range 50, ∑ d ∈ Finset.range 50, f a b c d = ∑ c ∈ Finset.range 50, ∑ d ∈ Finset.range 50, (fun a b c d => f a b d c) a b c d -/ exact Finset.sum_comm
theorem dlc (a b) : dl a b = dl b a := by simp [dl, eq_comm]
theorem d12 (f : ℕ → ℕ → ℝ) : L2 (fun a b => dl a b * f a b) = ∑ k ∈ Finset.range (50),  f k k := by unfold L2; sc a h; /-> a : ℕ;  hh✝ : a ∈ Finset.range 50;  h : a < 50  ⊢ ∑ b ∈ Finset.range 50, (fun a b => dl a b * f a b) a b = f a a -/ simp [dl, h]
theorem d34 (f : ℕ → ℕ → ℕ → ℕ → ℝ) (g : ℕ → ℕ → ℝ) : L4 (fun a b c d => dl c d * (f a b c d * g a b)) = L2 fun a b => (∑ k ∈ Finset.range (50),  f a b k k) * g a b := by
  unfold L4 L2; sc a h; sc b k; beta_reduce; rw [Finset.sum_mul]; /-> a : ℕ;  hh✝¹ : a ∈ Finset.range 50;  h : a < 50;  b : ℕ;  hh✝ : b ∈ Finset.range 50;  k : b < 50  ⊢ ∑ c ∈ Finset.range 50, ∑ d ∈ Finset.range 50, dl c d * (f a b c d * g a b) = ∑ i ∈ Finset.range 50, f a b i i * g a b -/ exact d12 _
theorem e44 {F G} (h : L4 F = L4 G) : Po (G - F) 0 0 := by
  simp only [Po, L2, L4, Pi.sub_apply, Pi.zero_apply, Finset.sum_const_zero, Finset.sum_sub_distrib] at *; linarith
theorem e42 {F G} (h : L4 F = L2 G) (t : ℝ) : Po (fun a b c d => -t * F a b c d) (fun a b => t * G a b) 0 := by
  simp only [Po, L2, L4, ← Finset.mul_sum] at *; rw [h]; /-> h : ∑ a ∈ Finset.range 50, ∑ b ∈ Finset.range 50, ∑ c ∈ Finset.range 50, ∑ d ∈ Finset.range 50, F a b c d = ∑ a ∈ Finset.range 50, ∑ b ∈ Finset.range 50, G a b  ⊢ 0 ≤ -t * ∑ a ∈ Finset.range 50, ∑ b ∈ Finset.range 50, G a b + t * ∑ i ∈ Finset.range 50, ∑ i_1 ∈ Finset.range 50, G i i_1 + 0 -/ linarith
theorem e20 {F G} (h : L2 F = G) (t : ℝ) : Po 0 (fun a b => -t * F a b) (t * G) := by
  simp only [Po, L2, L4, ← Finset.mul_sum, Pi.zero_apply, Finset.sum_const_zero] at *; rw [h]; /-> h : ∑ a ∈ Finset.range 50, ∑ b ∈ Finset.range 50, F a b = G  ⊢ 0 ≤ 0 + -t * G + t * G -/ linarith
theorem t2 {X} (h : psd 50 X) (E : ℕ → ℕ → ℝ) : Po 0 (fun a b => X a b * ∑ k ∈ Finset.range (50),  E a k * E b k) 0 := by
  simpa [Po, L4, L2] using psd_trace h (psd_gram 50 (Finset.range 50) E) (by intros; /-> i✝ : ℕ;  a✝¹ : i✝ < 50;  j✝ : ℕ;  a✝ : j✝ < 50  ⊢ ∑ a ∈ Finset.range 50, E i✝ a * E j✝ a = ∑ a ∈ Finset.range 50, E j✝ a * E i✝ a -/ simp only [mul_comm])
theorem t4 (X : ℕ → ℕ → ℕ → ℕ → ℝ) (h : ∀ n (p q : ℕ → ℕ), psd n fun i j => X (p i) (q i) (p j) (q j)) (n) (E : ℕ → ℕ → ℕ → ℝ) :
    Po (fun a b c d => X a b c d * ∑ k ∈ Finset.range (n),  E a b k * E c d k) 0 0 := by
  have := psd_trace (h (50 * 50) (· / 50) (· % 50)) (psd_gram _ (Finset.range n) fun i => E (i / 50) (i % 50)) (by intros; /-> a✝¹ : i✝ < 50 * 50;  a✝ : j✝ < 50 * 50  ⊢ ∑ a ∈ Finset.range n, E (i✝ / 50) (i✝ % 50) a * E (j✝ / 50) (j✝ % 50) a = ∑ a ∈ Finset.range n, E (j✝ / 50) (j✝ % 50) a * E (i✝ / 50) (i✝ % 50) a -/ simp only [mul_comm])
  --> this : 0 ≤ ∑ i ∈ Finset.range (50 * 50), ∑ j ∈ Finset.range (50 * 50), X (i / 50) (i % 50) (j / 50) (j % 50) * ∑ a ∈ Finset.range n, E (i / 50) (i % 50) a * E (j / 50) (j % 50) a
  have e (f) : L4 f = ∑ i ∈ Finset.range (50 * 50), ∑ j ∈ Finset.range (50 * 50),  f (i / 50) (i % 50) (j / 50) (j % 50) := by
    rw [L4, ← sum_range_div_mod 50 50]; sc i h; /-> i : ℕ;  hh✝ : i ∈ Finset.range (50 * 50);  h : i < 50 * 50  ⊢ ∑ c ∈ Finset.range 50, ∑ d ∈ Finset.range 50, f (i / 50) (i % 50) c d = … -/ rw [← sum_range_div_mod 50 50]
  rw [Po, e]; /-> ⊢ 0 ≤ ∑ i ∈ Finset.range (50 * 50), ∑ j ∈ Finset.range (50 * 50), X (i / 50) (i % 50) (j / 50) (j % 50) * ∑ k ∈ Finset.range n, E (i / 50) (i % 50) k * E (j / 50) (j % 50) k + L2 0 + 0 -/ simpa [L2] using this
theorem cert {g G} (R : RD 50 g G) (n : ℕ → ℕ) (E : ℕ → ℕ → ℕ → ℕ → ℝ) (e : ℕ → ℕ → ℕ → ℝ) (f : ℕ → ℝ) (ν : ℝ)
    (B : ℕ → ℕ → ℕ → ℕ → ℕ → ℝ) (S : ℕ → ℕ → ℕ → ℝ) (Q : ℕ → ℕ → ℕ → ℕ → ℝ)
    (hB : ∀ z a b c d, (∑ k ∈ Finset.range (n z),  E z a b k * E z c d k) = B z a b c d) (hS : ∀ z a b, (∑ k ∈ Finset.range (50),  e z a k * e z b k) = S z a b) (hQ : ∀ a b c d, Q a b c d = B 2 a b c d + B 3 a b c d) :
    Po (fun a b c d => -(B 0 c a b d / 3 + 2 / 3 * B 0 d a b c - B 1 c a b d - Q a b c d + dl b d * (S 1 a c - S 2 a c - |ν| * dl a c)) * G a b c d)
    (fun a b => ((∑ k ∈ Finset.range (50),  B 0 k a k b) + (∑ k ∈ Finset.range (50),  B 1 k a k b) + 2 * (∑ k ∈ Finset.range (n 1),  f k * E 1 a b k) - (∑ k ∈ Finset.range (50),  (2 * Q k a k b + 2 * Q a k b k - Q k a b k - Q a k k b)) - S 0 a b + 14 * S 1 a b - 14 * S 2 a b - (2 * (∑ k ∈ Finset.range (50),  S 2 k k) + 28 * |ν|) * dl a b) * g a b)
    ((∑ k ∈ Finset.range (n 1),  f k ^ 2) + (∑ p ∈ Finset.range (50), ∑ q ∈ Finset.range (50),  (4 * Q p q p q - 2 * Q p q q p)) + 2 * (∑ k ∈ Finset.range (50),  S 0 k k) + 30 * (∑ k ∈ Finset.range (50),  S 2 k k) + 210 * |ν|) := by
  have d13 (f : ℕ → ℕ → ℕ → ℕ → ℝ) (g : ℕ → ℕ → ℝ) : L4 (fun a b c d => dl a c * (f a b c d * g b d)) = L2 fun a b => (∑ k ∈ Finset.range (50),  f k a k b) * g a b := by
    rw [p12, p34, p23]; /-> ⊢ (L4 fun a b c d => dl c d * (f c a d b * g a b)) = L2 fun a b => (∑ k ∈ Finset.range 50, f k a k b) * g a b -/ exact d34 _ _
  have d24 (f : ℕ → ℕ → ℕ → ℕ → ℝ) (g : ℕ → ℕ → ℝ) : L4 (fun a b c d => dl b d * (f a b c d * g a c)) = L2 fun a b => (∑ k ∈ Finset.range (50),  f a k b k) * g a b := by
    rw [p23]; /-> ⊢ (L4 fun a b c d => dl c d * (f a c b d * g a b)) = L2 fun a b => (∑ k ∈ Finset.range 50, f a k b k) * g a b -/ exact d34 _ _
  have d14 (f : ℕ → ℕ → ℕ → ℕ → ℝ) (g : ℕ → ℕ → ℝ) : L4 (fun a b c d => dl a d * (f a b c d * g b c)) = L2 fun a b => (∑ k ∈ Finset.range (50),  f k a b k) * g a b := by
    rw [p34]; /-> ⊢ (L4 fun a b c d => dl a c * (f a b d c * g b d)) = L2 fun a b => (∑ k ∈ Finset.range 50, f k a b k) * g a b -/ exact d13 _ _
  have d23 (f : ℕ → ℕ → ℕ → ℕ → ℝ) (g : ℕ → ℕ → ℝ) : L4 (fun a b c d => dl b c * (f a b c d * g a d)) = L2 fun a b => (∑ k ∈ Finset.range (50),  f a k k b) * g a b := by
    rw [p34]; /-> ⊢ (L4 fun a b c d => dl b d * (f a b d c * g a c)) = L2 fun a b => (∑ k ∈ Finset.range 50, f a k k b) * g a b -/ exact d24 _ _
  have a0 := t4 (fun p q t s => dl p t * g q s - G q t p s / 3 - 2 / 3 * G q t s p) R.Gt (n 0) (E 0)
  --> a0 : Po (fun a b c d => (dl a c * g b d - G b c a d / 3 - 2 / 3 * G b c d a) * ∑ k ∈ Finset.range (n 0), E 0 a b k * E 0 c d k) 0 0
  have a1 := t4 (fun p q t s => dl p t * g q s + G q t p s - g p q * g t s) R.Gs (n 1) (E 1)
  --> a1 : Po (fun a b c d => (dl a c * g b d + G b c a d - g a b * g c d) * ∑ k ∈ Finset.range (n 1), E 1 a b k * E 1 c d k) 0 0
  let H := fun a b => dl a b - g a b
  have a2 (z) := t4 (fun p q t s => 2 * (dl p t * H q s + dl q s * H p t) - dl p s * H q t - dl q t * H p s + G p q t s) R.Q (n z) (E z)
  --> a2 : ∀ (z : ℕ), Po (fun a b c d => (2 * (dl a c * H b d + dl b d * H a c) - dl a d * H b c - dl b c * H a d + G a b c d) * ∑ k ∈ Finset.range (n z), E z a b k * E z c d k) 0 0
  have a3 : Po (fun a b c d => g a b * g c d * ∑ k ∈ Finset.range (n 1),  E 1 a b k * E 1 c d k) (fun a b => 2 * g a b * ∑ k ∈ Finset.range (n 1),  f k * E 1 a b k) (∑ k ∈ Finset.range (n 1),  f k ^ 2) := by
    generalize n 1 = m
    --> m : ℕ
    --> ⊢ Po (fun a b c d => g a b * g c d * ∑ k ∈ Finset.range m, E 1 a b k * E 1 c d k) (fun a b => 2 * g a b * ∑ k ∈ Finset.range m, f k * E 1 a b k) (∑ k ∈ Finset.range m, f k ^ 2)
    induction m with
    --> ⊢ Po (fun a b c d => g a b * g c d * ∑ k ∈ Finset.range 0, E 1 a b k * E 1 c d k) (fun a b => 2 * g a b * ∑ k ∈ Finset.range 0, f k * E 1 a b k) (∑ k ∈ Finset.range 0, f k ^ 2)
    | zero => simp [Po, L4, L2]
    | succ m ih =>
      --> ih : Po (fun a b c d => g a b * g c d * ∑ k ∈ Finset.range m, E 1 a b k * E 1 c d k) (fun a b => 2 * g a b * ∑ k ∈ Finset.range m, f k * E 1 a b k) (∑ k ∈ Finset.range m, f k ^ 2)
      --> ⊢ Po (fun a b c d => g a b * g c d * ∑ k ∈ Finset.range (m + 1), E 1 a b k * E 1 c d k) (fun a b => 2 * g a b * ∑ k ∈ Finset.range (m + 1), f k * E 1 a b k) (∑ k ∈ Finset.range (m + 1), f k ^ 2)
      have k (x : ℕ → ℕ → ℝ) (t : ℝ) : Po (fun a b c d => x a b * x c d) (fun a b => 2 * t * x a b) (t ^ 2) := by
        simp only [Po, L4, L2, ← Finset.mul_sum, ← Finset.sum_mul]; /-> ⊢ 0 ≤ (∑ i ∈ Finset.range 50, ∑ i_1 ∈ Finset.range 50, x i i_1) * ∑ i ∈ Finset.range 50, ∑ i_1 ∈ Finset.range 50, x i i_1 + 2 * t * ∑ i ∈ Finset.range 50, ∑ i_1 ∈ Finset.range 50, x i i_1 + t ^ 2 -/ linarith [sq_nonneg (t + ∑ a ∈ Finset.range (50), ∑ b ∈ Finset.range (50),  x a b)]
      apply (ih.add (k (fun a b => g a b * E 1 a b m) (f m))).cg <;> intros <;> simp only [Pi.add_apply, Finset.sum_range_succ] <;> ring
  have a4 : Po 0 0 (|ν| * (210 - 28 * (∑ k ∈ Finset.range (50),  g k k) + ∑ p ∈ Finset.range (50), ∑ k ∈ Finset.range (50),  G p k p k)) := by
    simpa [Po, L4, L2] using mul_nonneg (abs_nonneg ν) R.N
  have T := a0.add a1 |>.add (a2 2) |>.add (a2 3) |>.add a3 |>.add a4 |>.add (t2 R.h (e 0)) |>.add (t2 R.Z (e 1)) |>.add (t2 R.Y (e 2))
    |>.add (e44 ((p12 fun p q t s => (B 1 p q t s - B 0 p q t s / 3) * G q t p s).trans (p23 _)))
    |>.add (e44 (((p12 fun p q t s => -2 / 3 * B 0 p q t s * G q t s p).trans (p23 _)).trans (p34 _)))
    |>.add (e42 (d13 (B 0) g) 1) |>.add (e42 (d13 (B 1) g) 1) |>.add (e42 (d13 Q H) 2) |>.add (e42 (d24 Q H) 2) |>.add (e42 (d14 Q H) (-1)) |>.add (e42 (d23 Q H) (-1))
    |>.add (e42 (d24 G fun a c => S 1 a c - S 2 a c - |ν| * dl a c) 1)
    |>.add (e20 (d12 fun a b => ∑ k ∈ Finset.range (50),  G a k b k) (-|ν|)) |>.add (e20 (d12 g) (2 * (∑ k ∈ Finset.range (50),  S 2 k k) + 28 * |ν|))
    |>.add (e20 (d12 (S 0)) 2) |>.add (e20 (d12 (S 2)) (30 - 2 * ∑ k ∈ Finset.range (50),  g k k))
    |>.add (e20 (d12 fun a b => ∑ k ∈ Finset.range (50),  (2 * Q k a k b + 2 * Q a k b k - Q k a b k - Q a k k b)) 1)
  apply T.cg
  · intros; simp only [Pi.add_apply, Pi.sub_apply, Pi.zero_apply, hB, hQ, H]; /-> a✝ b✝ c✝ d✝ : ℕ  ⊢ (long) -/ ring
  · intros; simp only [Pi.add_apply, Pi.zero_apply, hS, H, Finset.sum_add_distrib, Finset.sum_sub_distrib, ← Finset.mul_sum]; /-> a✝ b✝ : ℕ  ⊢ (long) -/ ring
  · simp only [Finset.sum_add_distrib, Finset.sum_sub_distrib, ← Finset.mul_sum]
    have x : (∑ p ∈ Finset.range (50), ∑ q ∈ Finset.range (50),  Q p q p q) = ∑ q ∈ Finset.range (50), ∑ p ∈ Finset.range (50),  Q p q p q := Finset.sum_comm
    have y : (∑ p ∈ Finset.range (50), ∑ q ∈ Finset.range (50),  Q p q q p) = ∑ q ∈ Finset.range (50), ∑ p ∈ Finset.range (50),  Q p q q p := Finset.sum_comm
    linarith
theorem resid {g G} (R : RD 50 g G) {h} (W : ℕ → ℕ → ℕ → ℕ → ℝ) (a : psd 50 h)
    (b : psd (50 * 50) fun i j => W (i / 50) (i % 50) (j / 50) (j % 50) + W (i % 50) (i / 50) (j % 50) (j / 50)) :
    Po (fun a b c d => W a b c d * G a b c d) (fun a b => h a b * g a b) 0 := by
  have x := psd_trace a R.g0 fun _ _ _ _ => R.gs _ _
  --> x : 0 ≤ ∑ i ∈ Finset.range 50, ∑ j ∈ Finset.range 50, h i j * g i j
  have y := psd_trace b (R.D _ (· / 50) (· % 50)) fun _ _ _ _ => R.s2 ..
  --> y : 0 ≤ ∑ i ∈ Finset.range (50 * 50), ∑ j ∈ Finset.range (50 * 50), (W (i / 50) (i % 50) (j / 50) (j % 50) + W (i % 50) (i / 50) (j % 50) (j / 50)) * G (i / 50) (i % 50) (j / 50) (j % 50)
  have e (f) : L4 f = ∑ i ∈ Finset.range (50 * 50), ∑ j ∈ Finset.range (50 * 50),  f (i / 50) (i % 50) (j / 50) (j % 50) := by
    rw [L4, ← sum_range_div_mod 50 50]; sc i h; /-> a : psd 50 h✝;  x : 0 ≤ ∑ i ∈ Finset.range 50, ∑ j ∈ Finset.range 50, h✝ i j * g i j;  i : ℕ;  hh✝ : i ∈ Finset.range (50 * 50);  h : i < 50 * 50  ⊢ ∑ c ∈ Finset.range 50, ∑ d ∈ Finset.range 50, f (i / 50) (i % 50) c d = … -/ rw [← sum_range_div_mod 50 50]
  have z := y.trans_eq (e fun a b c d => (W a b c d + W b a d c) * G a b c d).symm
  --> z : 0 ≤ L4 fun a b c d => (W a b c d + W b a d c) * G a b c d
  have w : L4 (fun a b c d => W b a d c * G a b c d) = L4 fun a b c d => W a b c d * G a b c d := by
    rw [p12, p34]; congr 1; ext a b c d; /-> a b c d : ℕ  ⊢ W a b c d * G b a d c = W a b c d * G a b c d -/ rw [R.s1]
  simp only [Po, L4, L2, add_mul, Finset.sum_add_distrib] at z w ⊢; linarith

end W
end
end

-- Module Ce
def Ce.Facts : Prop :=
  (∀ «A» : ℕ, «A» < (4 : ℕ) → (∀ «k» : ℕ, «k» < (64 : ℕ) → ((0 : ℝ) < (Numerics.«tl» «A» «k»)))) ∧
  (Numerics.psd (100 : ℕ) fun «p» «q» : ℕ => ((Numerics.«dl» «p» «q») - ((Numerics.«dl» («p» % (2 : ℕ)) («q» % (2 : ℕ))) * (Numerics.«pS» («p» / (2 : ℕ)) («q» / (2 : ℕ)))))) ∧
  (Numerics.psd (50 : ℕ) fun «p» «q» : ℕ => (Numerics.«cH» «p» «q»)) ∧
  (Numerics.psd (2500 : ℕ) fun «i» «j» : ℕ => ((Numerics.«cR» («i» / (50 : ℕ)) («i» % (50 : ℕ)) («j» / (50 : ℕ)) («j» % (50 : ℕ))) + (Numerics.«cR» («i» % (50 : ℕ)) («i» / (50 : ℕ)) («j» % (50 : ℕ)) («j» / (50 : ℕ))))) ∧
  True
section
noncomputable section
namespace W
open QM Numerics Real Filter Topology
set_option maxHeartbeats 1000000
theorem sdp_b (h : Ce.Facts) {g G} (R : RD 50 g G) : Po (fun a b c d => cW a b c d * G a b c d) (fun a b => hP a b * g a b) cC := by
  apply ((resid R cR h.2.2.1 h.2.2.2.1).add (cert R cn (fun z a b k => cw z a b * cF z (cm z a b) k) cE cf (cnu 0) cB cS cQ
    (by intros; simp only [cB, cG, Finset.mul_sum]; sr) (fun _ _ _ => rfl) fun _ _ _ _ => rfl)).cg
  --> ⊢ ∀ (a b c d : ℕ), cW a b c d * G a b c d = ((fun a b c d => cR a b c d * G a b c d) + fun a b c d => -(cB 0 c a b d / 3 + 2 / 3 * cB 0 d a b c - cB 1 c a b d - cQ a b c d + dl b d * (cS 1 a c - cS 2 a c - |cnu 0| * dl a c)) * G a b c d) a b c d
  · intros; simp only [Pi.add_apply, cR]; /-> a✝ b✝ c✝ d✝ : ℕ  ⊢ cW a✝ b✝ c✝ d✝ * G a✝ b✝ c✝ d✝ = (cW a✝ b✝ c✝ d✝ + cB 0 c✝ a✝ b✝ d✝ / 3 + 2 / 3 * cB 0 d✝ a✝ b✝ c✝ - cB 1 c✝ a✝ b✝ d✝ - cQ a✝ b✝ c✝ d✝ + dl b✝ d✝ * (cS 1 a✝ c✝ - cS 2 a✝ c✝ - |cnu 0| * dl a✝ c✝)) * G a✝ b✝ c✝ d✝ + -(cB 0 c✝ a✝ b✝ d✝ / 3 + 2 / 3 * cB 0 d✝ a✝ b✝ c✝ - cB 1 c✝ a✝ b✝ d✝ - cQ a✝ b✝ c✝ d✝ + dl b✝ d✝ * (cS 1 a✝ c✝ - cS 2 a✝ c✝ - |cnu 0| * dl a✝ c✝)) * G a✝ b✝ c✝ d✝ -/ ring
  · intros; simp only [Pi.add_apply, cH, cv1, cq1, ctr2]; ring
  --> ⊢ cC = 0 + (∑ k ∈ Finset.range (cn 1), cf k ^ 2 + ∑ p ∈ Finset.range 50, ∑ q ∈ Finset.range 50, (4 * cQ p q p q - 2 * cQ p q q p) + 2 * ∑ k ∈ Finset.range 50, cS 0 k k + 30 * ∑ k ∈ Finset.range 50, cS 2 k k + 210 * |cnu 0|)
  · simp only [cC, ctr2]; /-> ⊢ … + 210 * |cnu 0| = 0 + (∑ k ∈ Finset.range (cn 1), cf k ^ 2 + ∑ p ∈ Finset.range 50, ∑ q ∈ Finset.range 50, (4 * cQ p q p q - 2 * cQ p q q p) + 2 * ∑ k ∈ Finset.range 50, cS 0 k k + 30 * ∑ k ∈ Finset.range 50, cS 2 k k + 210 * |cnu 0|) -/ ring
theorem kK_w (n) (i j : Fin n) : Weight fun y : Config n => kK 0 (‖y i - y j‖ ^ 2) := by
  have := (GS_t 10 (kco · 0) (kex_p le_rfl) 0).weight; simp only [sub_zero] at this; /-> this : Weight fun x => GS 10 (fun x => kco x 0) (fun w => kex w 0) ‖x‖ -/ exact w_pair this i j
theorem co_w (n) (i j : Fin n) : Weight fun y : Config n => 1 / ‖y i - y j‖ := by
  have (C : Space) : Weight fun x : Space => 1 / ‖x - C‖ := by fp
  simpa only [sub_zero] using w_pair (this 0) i j
theorem ww_w (n) (i j : Fin n) : Weight fun y : Config n => ww ‖y i - y j‖ := ((co_w n i j).sub (kK_w n i j)).add (by fp)
section
variable (P : Pw.Facts) (O : Ob.Facts) (E : Er.Facts) (C : Ce.Facts) {ψ : Config 15 → ℝ} (pa : Pauli 8 ψ) (hψ : Test ψ) (nm : ∫ x, ψ x ^ 2 = 1)
include P O E C pa hψ nm in
theorem model : 15 * (∑ A ∈ Finset.range (5),  eA A) - cC ≤ ∑ i, ((∫ x, gradSqOf i ψ x) / 2 + ∫ x, vT (x i) * ψ x ^ 2) + ∑ i, ∑ j ∈ Finset.Iio i, ∫ x, ww ‖x i - x j‖ * ψ x ^ 2 := by
  have ps (i q) : ∫ x, bf i x * orb q x = pS0 i q := by simp only [orb, int_lc' _ _ bf_r (bf_r i), bS_eq, pS0]
  have pp (p q) : ∫ x, orb p x * orb q x = pS p q := by rw [orb, int_lc _ _ bf_r (orb_r q)]; /-> ⊢ ∑ i ∈ Finset.range 112, oC p i * ∫ (x : Space), bf i x * orb q x = pS p q -/ simp only [ps, pS]
  obtain ⟨g, G, R, eg, eG⟩ := rd_ex pa hψ.trial.rapid nm 50 orb_r (by simp only [pp]; /-> ⊢ psd (2 * 50) fun p q => dl p q - dl (p % 2) (q % 2) * pS (p / 2) (q / 2) -/ exact C.2.1)
  --> g : ℕ → ℕ → ℝ;  G : ℕ → ℕ → ℕ → ℕ → ℝ;  R : RD 50 g G
  --> eg : ∀ p < 50, ∀ q < 50, g p q = g1 (Fock.embed 8 ψ) (orb p) (orb q)
  --> eG : ∀ p < 50, ∀ q < 50, ∀ t < 50, ∀ s < 50, G p q t s = g2 (Fock.embed 8 ψ) (orb p) (orb q) (orb t) (orb s)
  have a := lift1 pa hψ (Finset.range 4 ×ˢ Finset.range 64) 50 hP (fun k => tl k.1 k.2) orb (fun k y => xf k.1 k.2 y - pf k.1 k.2 y) orb_r (by fp) vT_w (∑ A ∈ Finset.range (5),  eA A) nm
    fun u hu => by rw [Finset.sum_product]; /-> u : Space → ℝ;  hu : Test u  ⊢ (long) -/ exact one_b P O hu
  --> a : (15 * ∑ A ∈ Finset.range 5, eA A + ∑ i ∈ Finset.range 50, ∑ j ∈ Finset.range 50, hP i j * g1 (Fock.embed 8 ψ) (orb i) (orb j) + ∑ k ∈ Finset.range 4 ×ˢ Finset.range 64, tl k.1 k.2 * g1 (Fock.embed 8 ψ) (fun y => xf k.1 k.2 y - pf k.1 k.2 y) fun y => xf k.1 k.2 y - pf k.1 k.2 y) ≤ ∑ i, ((∫ (x : Config 15), gradSqOf i ψ x) / 2 + ∫ (x : Config 15), vT (x i) * ψ x ^ 2)
  rw [Finset.sum_product] at a
  --> a : (… + ∑ x ∈ Finset.range 4, ∑ y ∈ Finset.range 64, tl (x, y).1 (x, y).2 * g1 (Fock.embed 8 ψ) (fun y_1 => xf (x, y).1 (x, y).2 y_1 - pf (x, y).1 (x, y).2 y_1) fun y_1 => xf (x, y).1 (x, y).2 y_1 - pf (x, y).1 (x, y).2 y_1) ≤ …
  have S := sdp_b C R
  --> S : Po (fun a b c d => cW a b c d * G a b c d) (fun a b => hP a b * g a b) cC
  let Ψ := Fock.embed 8 ψ
  have r1 := Rep.sum1 50 fun p => Rep.sum1 50 fun q => Rep.sum1 50 fun t => Rep.sum 50 (fun s => 2 * yY p q t s - yQ p q t s) fun s => Rep.base Ψ (orb_r p) (orb_r q) (orb_r t) (orb_r s)
  have r2 := Rep.sum1 4 fun A => Rep.sum 64 (ts A) fun k => Rep.base Ψ (orb_r A) (orb_r A) (xf_r A k) (xf_r A k)
  --> r2 : Rep Ψ (fun u => ∑ i ∈ Finset.range 4, ∑ i_1 ∈ Finset.range 64, ts i i_1 * ((∫ (y : Config 2), ten (orb i) (orb i) y * u y) * ∫ (y : Config 2), ten (xf i i_1) (xf i i_1) y * u y)) (∑ i ∈ Finset.range 4, ∑ i_1 ∈ Finset.range 64, ts i i_1 * g2 Ψ (orb i) (orb i) (xf i i_1) (xf i i_1))
  have dd (f : ℕ → ℕ → ℕ → ℝ) : (∑ p ∈ Finset.range (50), ∑ q ∈ Finset.range (50),  ∑ A ∈ Finset.range (4),  dl p A * dl q A * f p q A) = ∑ A ∈ Finset.range (4),  f A A A := by
    simp only [Finset.sum_comm (s := Finset.range 50) (t := Finset.range 4)]; sc A hA; /-> A : ℕ;  hh✝ : A ∈ Finset.range 4;  hA : A < 4  ⊢ ∑ x ∈ Finset.range 50, ∑ x_1 ∈ Finset.range 50, dl x A * dl x_1 A * f x x_1 A = f A A A -/ simp [dl, show A < 50 by omega]
  have b := (r1.add r2 2).lift pa hψ ww_w fun u hu => by
    --> u : Config 2 → ℝ;  hu : Test u  ⊢ (long)
    refine le_trans (le_of_eq ?_) (bazley (ww_w 2 0 1) RR_w (fun _ => rfl) (wR P) (χ := fun i => xi (i / 50) (i % 50)) (fun _ => xi_r _ _) (50 * 50) (fun i => ∫ y, ten (orb (i / 50)) (orb (i % 50)) y * u y) hu)
    have ur := hu.trial.rapid
    --> ur : Rapid u  ⊢ (long)
    have ta (A y) : tA A y = ∑ k ∈ Finset.range (64),  ts A k * ten (xf A k) (xf A k) y := by
      simp only [tA, T2, tau, ten, xf, lc, Finset.sum_mul]; simp only [Finset.mul_sum]
      --> ⊢ ∑ x ∈ Finset.range 72, ∑ b ∈ Finset.range 72, ∑ i ∈ Finset.range 64, ts A i * (tx A i x * tx A i b) * (bf (la A x) (y 0) * bf (la A b) (y 1)) = ∑ x ∈ Finset.range 64, ∑ x_1 ∈ Finset.range 72, ∑ i ∈ Finset.range 72, ts A x * (tx A x x_1 * bf (la A x_1) (y 0) * (tx A x i * bf (la A i) (y 1)))
      simp only [Finset.sum_comm (s := Finset.range 72) (t := Finset.range 64)]; /-> ⊢ ∑ y_1 ∈ Finset.range 64, ∑ x ∈ Finset.range 72, ∑ x_1 ∈ Finset.range 72, ts A y_1 * (tx A y_1 x * tx A y_1 x_1) * (bf (la A x) (y 0) * bf (la A x_1) (y 1)) = … -/ sr
    have x (p q) : ∫ y, xi p q y * u y = (∑ t ∈ Finset.range (50), ∑ s ∈ Finset.range (50),  yY p q t s * ∫ y, ten (orb t) (orb s) y * u y) + ∑ A ∈ Finset.range (4),  dl p A * dl q A * ∑ k ∈ Finset.range (64),  ts A k * ∫ y, ten (xf A k) (xf A k) y * u y := by
      simp only [xi, T2, lc, ta, add_mul, Finset.sum_mul, mul_assoc]
      --> ⊢ ∫ (y : Config 2), ∑ x ∈ Finset.range 50, ∑ x_1 ∈ Finset.range 50, yY p q x x_1 * (ten (orb x) (orb x_1) y * u y) + ∑ x ∈ Finset.range 4, dl p x * (dl q x * ∑ x_1 ∈ Finset.range 64, ts x x_1 * (ten (xf x x_1) (xf x x_1) y * u y)) = … + ∑ x ∈ Finset.range 4, dl p x * (dl q x * ∑ k ∈ Finset.range 64, ts x k * ∫ (y : Config 2), ten (xf x k) (xf x k) y * u y)
      simp (disch := fp) only [integral_add, integral_finsetSum, integral_const_mul]
    simp only [x]
    obtain ⟨c, hc⟩ : ∃ c : ℕ → ℕ → ℝ, ∀ p q, ∫ y, ten (orb p) (orb q) y * u y = c p q := ⟨_, fun _ _ => rfl⟩
    obtain ⟨d, hd⟩ : ∃ c : ℕ → ℕ → ℝ, ∀ p q, ∫ y, ten (xf p q) (xf p q) y * u y = c p q := ⟨_, fun _ _ => rfl⟩
    simp only [hc, hd]
    have q : quad (50 * 50) (fun i j => ∫ y, RR y * (xi (i / 50) (i % 50) y * xi (j / 50) (j % 50) y)) (fun i => c (i / 50) (i % 50)) = ∑ p ∈ Finset.range (50), ∑ q ∈ Finset.range (50), ∑ t ∈ Finset.range (50), ∑ s ∈ Finset.range (50),  yQ p q t s * (c p q * c t s) := by
      rw [← sum_range_div_mod 50 50, quad]; sc i hi; rw [← sum_range_div_mod 50 50]; sc j hj
      --> i : ℕ;  hh✝¹ : i ∈ Finset.range (50 * 50);  hi : i < 50 * 50;  j : ℕ
      --> hh✝ : j ∈ Finset.range (50 * 50);  hj : j < 50 * 50
      --> ⊢ (c (i / 50) (i % 50) * …) * c (j / 50) (j % 50) = yQ (i / 50) (i % 50) (j / 50) (j % 50) * (c (i / 50) (i % 50) * c (j / 50) (j % 50))
      rw [yQ_eq E (by omega) (by omega) (by omega) (by omega), RB]; /-> ⊢ … = (∫ (y : Config 2), RR y * (xi (i / 50) (i % 50) y * xi (j / 50) (j % 50) y)) * … -/ ring
    rw [q, sum_range_div_mod 50 50 fun p q => c p q * ((∑ t ∈ Finset.range (50), ∑ s ∈ Finset.range (50),  yY p q t s * c t s) + ∑ A ∈ Finset.range (4),  dl p A * dl q A * ∑ k ∈ Finset.range (64),  ts A k * d A k),
      ← dd fun p q A => ∑ k ∈ Finset.range (64),  ts A k * (c p q * d A k)]
    simp only [mul_add, sub_mul, Finset.sum_add_distrib, Finset.sum_sub_distrib]; rw [sub_add_eq_add_sub]
    simp only [Finset.mul_sum]; refine congrArg₂ _ (congrArg₂ _ ?_ ?_) rfl <;> sr
  --> b : ∑ i ∈ Finset.range 50, ∑ i_1 ∈ Finset.range 50, ∑ i_2 ∈ Finset.range 50, ∑ i_3 ∈ Finset.range 50, (2 * yY i i_1 i_2 i_3 - yQ i i_1 i_2 i_3) * g2 Ψ (orb i) (orb i_1) (orb i_2) (orb i_3) + 2 * ∑ i ∈ Finset.range 4, ∑ i_1 ∈ Finset.range 64, ts i i_1 * g2 Ψ (orb i) (orb i) (xf i i_1) (xf i i_1) ≤ 2 * ∑ i, ∑ j < i, ∫ (x : Config 15), ww ‖x i - x j‖ * ψ x ^ 2
  have tn (A k) : ∫ y, (xf A k y + pf A k y) * (xf A k y + pf A k y) = tN A k := by
    simp only [show ∀ a b : ℝ, (a + b) * (a + b) = a * a + 2 * (a * b) + b * b by intros; /-> a✝ b✝ : ℝ  ⊢ (a✝ + b✝) * (a✝ + b✝) = a✝ * a✝ + 2 * (a✝ * b✝) + b✝ * b✝ -/ ring]
    --> ⊢ ∫ (y : Space), xf A k y * xf A k y + 2 * (xf A k y * pf A k y) + pf A k y * pf A k y = tN A k
    simp (disch := fp) only [integral_add, integral_const_mul]
    --> ⊢ ((∫ (a : Space), xf A k a * xf A k a) + 2 * ∫ (a : Space), xf A k a * pf A k a) + ∫ (a : Space), pf A k a * pf A k a = tN A k
    rw [xf, pf, ilc2 _ _ _ _ (fun _ => bf_r _) (fun _ => bf_r _), ilc2 _ _ _ _ (fun _ => bf_r _) orb_r, ilc2 _ _ _ _ orb_r orb_r]; /-> ⊢ ((∑ i ∈ Finset.range 72, tx A k i * ∑ j ∈ Finset.range 72, tx A k j * ∫ (x : Space), bf (la A i) x * bf (la A j) x) + 2 * ∑ i ∈ Finset.range 72, tx A k i * ∑ j ∈ Finset.range 50, tp A k j * ∫ (x : Space), bf (la A i) x * orb j x) + ∑ i ∈ Finset.range 50, tp A k i * ∑ j ∈ Finset.range 50, tp A k j * ∫ (x : Space), orb i x * orb j x = tN A k -/ simp only [bS_eq, ps, pp, tN]
  have t := Finset.sum_le_sum fun A (hA : A ∈ Finset.range 4) => Finset.sum_le_sum fun k (hk : k ∈ Finset.range 64) =>
    tail Ψ (orb A) (xf_r A k) (pf_r A k) (ts A k) (C.1 A (Finset.mem_range.1 hA) k (Finset.mem_range.1 hk))
  simp only [tn, Finset.sum_add_distrib] at t
  --> t : ∑ x ∈ Finset.range 4, ∑ x_1 ∈ Finset.range 64, (ts x x_1 * g2 Ψ (orb x) (orb x) (pf x x_1) (pf x x_1) - ts x x_1 ^ 2 * tN x x_1 / (4 * tl x x_1) * g2 Ψ (orb x) (orb x) (orb x) (orb x)) ≤ ∑ x ∈ Finset.range 4, ∑ x_1 ∈ Finset.range 64, ts x x_1 * g2 Ψ (orb x) (orb x) (xf x x_1) (xf x x_1) + ∑ x ∈ Finset.range 4, ∑ x_1 ∈ Finset.range 64, tl x x_1 * g1 Ψ (fun y => xf x x_1 y - pf x x_1 y) fun y => xf x x_1 y - pf x x_1 y
  have s1 : L2 (fun a b => hP a b * g a b) = ∑ i ∈ Finset.range (50), ∑ j ∈ Finset.range (50),  hP i j * g1 Ψ (orb i) (orb j) := by unfold L2; sc i hi; sc j hj; /-> i : ℕ;  hh✝¹ : i ∈ Finset.range 50;  hi : i < 50;  j : ℕ;  hh✝ : j ∈ Finset.range 50;  hj : j < 50  ⊢ (fun a b => hP a b * g a b) i j = hP i j * g1 Ψ (orb i) (orb j) -/ rw [← eg i hi j hj]
  have s2 : L4 (fun a b c d => cW a b c d * G a b c d) = (∑ p ∈ Finset.range (50), ∑ q ∈ Finset.range (50), ∑ t ∈ Finset.range (50), ∑ s ∈ Finset.range (50),  (2 * yY p q t s - yQ p q t s) * g2 Ψ (orb p) (orb q) (orb t) (orb s)) / 2 + ∑ A ∈ Finset.range (4),  ∑ t ∈ Finset.range (50), ∑ s ∈ Finset.range (50),  tW A t s * g2 Ψ (orb A) (orb A) (orb t) (orb s) := by
    rw [← dd fun p q A => ∑ t ∈ Finset.range (50), ∑ s ∈ Finset.range (50),  tW A t s * g2 Ψ (orb p) (orb q) (orb t) (orb s)]
    --> ⊢ … = … + ∑ p ∈ Finset.range 50, ∑ q ∈ Finset.range 50, ∑ A ∈ Finset.range 4, dl p A * dl q A * ∑ t ∈ Finset.range 50, ∑ s ∈ Finset.range 50, tW A t s * g2 Ψ (orb p) (orb q) (orb t) (orb s)
    simp only [Finset.mul_sum, Finset.sum_comm (s := Finset.range 4) (t := Finset.range 50), Finset.sum_div, ← Finset.sum_add_distrib, L4]
    sc p hp; sc q hq; sc t ht; sc s hs; rw [eG p hp q hq t ht s hs, cW, add_mul, Finset.sum_mul]; simp only [Ψ]; refine congrArg₂ _ ?_ ?_ <;> sr
  have s3 (A) (hA : A ∈ Finset.range 4) : (∑ t ∈ Finset.range (50), ∑ s ∈ Finset.range (50),  tW A t s * g2 Ψ (orb A) (orb A) (orb t) (orb s)) = ∑ k ∈ Finset.range (64),  (ts A k * g2 Ψ (orb A) (orb A) (pf A k) (pf A k) - tC A k * g2 Ψ (orb A) (orb A) (orb A) (orb A)) := by
    have l : A < 50 := by simp at hA; /-> hA : A < 4 -/ omega
    simp only [tW, Finset.sum_mul, Finset.sum_comm (s := Finset.range 50) (t := Finset.range 64)]; sc k hk
    --> k : ℕ;  hh✝ : k ∈ Finset.range 64;  hk : k < 64
    --> ⊢ ∑ x ∈ Finset.range 50, ∑ x_1 ∈ Finset.range 50, (ts A k * (tp A k x * tp A k x_1) - tC A k * (dl x A * dl x_1 A)) * g2 Ψ (orb A) (orb A) (orb x) (orb x_1) = … - …
    simp only [sub_mul, Finset.sum_sub_distrib]; refine congrArg₂ _ ?_ ?_
    --> ⊢ ∑ x ∈ Finset.range 50, ∑ x_1 ∈ Finset.range 50, ts A k * (tp A k x * tp A k x_1) * … = …
    · simp only [pf, g2_lc _ _ _ _ _ orb_r, Finset.mul_sum]; /-> ⊢ … = ∑ x ∈ Finset.range 50, ∑ i ∈ Finset.range 50, ts A k * (tp A k x * tp A k i * g2 Ψ (orb A) (orb A) (orb x) (orb i)) -/ sr
    --> ⊢ ∑ x ∈ Finset.range 50, ∑ x_1 ∈ Finset.range 50, tC A k * (dl x A * dl x_1 A) * … = …
    · simp [dl, l]
  rw [Po, s1, s2, Finset.sum_congr rfl s3] at S
  --> S : 0 ≤ (∑ p ∈ Finset.range 50, ∑ q ∈ Finset.range 50, ∑ t ∈ Finset.range 50, ∑ s ∈ Finset.range 50, (2 * yY p q t s - yQ p q t s) * g2 Ψ (orb p) (orb q) (orb t) (orb s)) / 2 + ∑ x ∈ Finset.range 4, ∑ k ∈ Finset.range 64, (ts x k * g2 Ψ (orb x) (orb x) (pf x k) (pf x k) - tC x k * g2 Ψ (orb x) (orb x) (orb x) (orb x)) + ∑ i ∈ Finset.range 50, ∑ j ∈ Finset.range 50, hP i j * g1 Ψ (orb i) (orb j) + cC
  simp only [Ψ, tC] at S t b a; linarith
include P O E C in
theorem lower : eLow ≤ (molecule 15 8 nuclei).groundEnergy := by
  rw [(regular_molecule _ _ _).le_groundEnergy_iff_states]; rintro ψ ⟨s, c, pa, nm⟩
  --> ψ : (Fin 15 → Space) → ℝ;  s : ContDiff ℝ (↑⊤) ψ;  c : HasCompactSupport ψ
  --> pa : (molecule 15 8 nuclei).Allowed ψ;  nm : ∫ (x : Fin 15 → Space), ψ x ^ 2 = 1
  --> ⊢ eLow ≤ (molecule 15 8 nuclei).energy ψ
  have hψ : Test ψ := ⟨s, c⟩
  have m := model P O E C pa hψ nm
  --> m : 15 * ∑ A ∈ Finset.range 5, eA A - cC ≤ ∑ i, ((∫ (x : Config 15), gradSqOf i ψ x) / 2 + ∫ (x : Config 15), vT (x i) * ψ x ^ 2) + ∑ i, ∑ j < i, ∫ (x : Config 15), ww ‖x i - x j‖ * ψ x ^ 2
  have I {V : Config 15 → ℝ} (w : Weight V) : Integrable fun x => V x * ψ x ^ 2 := by fp
  have w : Weight (molecule 15 8 nuclei).potential := by first | fp | exact (regular_molecule _ _ _).weight
  have i1 (i : Fin 15) := I (V := fun x => vT (x i)) (vT_w.comp (by fp))
  --> i1 : ∀ (i : Fin 15), Integrable (fun x => vT (x i) * ψ x ^ 2) volume
  have i2 (i j) := I (ww_w 15 i j)
  --> i2 : ∀ (i j : Fin 15), Integrable (fun x => ww ‖x i - x j‖ * ψ x ^ 2) volume
  have j1 := integrable_finsetSum Finset.univ fun i _ => i1 i
  --> j1 : Integrable (fun a => ∑ i, vT (a i) * ψ a ^ 2) volume
  have j2 (i) := integrable_finsetSum (Finset.Iio i) fun j _ => i2 i j
  --> j2 : ∀ (i : Fin 15), Integrable (fun a => ∑ i_1 < i, ww ‖a i - a i_1‖ * ψ a ^ 2) volume
  have j3 := integrable_finsetSum Finset.univ fun i _ => j2 i
  --> j3 : Integrable (fun a => ∑ i, ∑ i_1 < i, ww ‖a i - a i_1‖ * ψ a ^ 2) volume
  have j4 := I (V := fun _ => nuclearRepulsion nuclei - ons - 0.105) (by fp)
  --> j4 : Integrable (fun x => (nuclearRepulsion nuclei - ons - 0.105) * ψ x ^ 2) volume
  have k := integral_mono ((j1.add j3).add j4) (I w) fun x => by
    --> x : Config 15
    --> ⊢ (((fun a => ∑ i, vT (a i) * ψ a ^ 2) + fun a => ∑ i, ∑ i_1 < i, ww ‖a i - a i_1‖ * ψ a ^ 2) + fun x => (nuclearRepulsion nuclei - ons - 0.105) * ψ x ^ 2) x ≤ (molecule 15 8 nuclei).potential x * ψ x ^ 2
    simp only [Pi.add_apply, ← Finset.sum_mul, ← add_mul]; refine mul_le_mul_of_nonneg_right ?_ (sq_nonneg _)
    --> ⊢ ∑ i, vT (x i) + ∑ i, ∑ i_1 < i, ww ‖x i - x i_1‖ + … ≤ (molecule 15 8 nuclei).potential x
    have n : ∑ i : Fin 15, ∑ j ∈ Finset.Iio i, (0.001 : ℝ) = 0.105 := by
      simp only [Finset.sum_const, Fin.card_Iio]; /-> ⊢ ∑ x, ↑x • 1e-3 = 0.105 -/ norm_num [Fin.sum_univ_succ]
    have e (y : Space) : (nuclei.map fun n => n.1 / ‖y - n.2‖).sum = ∑ A ∈ Finset.range (5),  nZ A / ‖y - ctr A‖ := by
      rw [nuc_eq, sum_nucleiOf]; sc A hA; dsimp only; /-> A : ℕ;  hh✝ : A ∈ Finset.range 5;  hA : A < 5  ⊢ nZ A / ‖y - !₂[nX A 0, nX A 1, nX A 2]‖ = nZ A / ‖y - ctr A‖ -/ congr 3 <;> (ext k; fin_cases k <;> rfl)
    simp only [molecule, coulomb, e, vT, ww, Finset.sum_add_distrib, Finset.sum_sub_distrib]; /-> ⊢ ∑ x_1, vH (x x_1) - ∑ x_1, ∑ A ∈ Finset.range 5, nZ A / ‖x x_1 - ctr A‖ + (∑ x_1, ∑ x_2 < x_1, 1 / ‖x x_1 - x x_2‖ - ∑ x_1, ∑ x_2 < x_1, kK 0 (‖x x_1 - x x_2‖ ^ 2) + ∑ x, ∑ x < x, 1e-3) + … ≤ ∑ x_1, ∑ j < x_1, 1 / ‖x x_1 - x j‖ - ∑ x_1, ∑ A ∈ Finset.range 5, nZ A / ‖x x_1 - ctr A‖ + nuclearRepulsion nuclei -/ linarith [onsa x]
  --> k : ∫ (x : Config 15), (((fun a => ∑ i, vT (a i) * ψ a ^ 2) + fun a => ∑ i, ∑ i_1 < i, ww ‖a i - a i_1‖ * ψ a ^ 2) + fun x => (nuclearRepulsion nuclei - ons - 0.105) * ψ x ^ 2) x ≤ ∫ (x : Config 15), (molecule 15 8 nuclei).potential x * ψ x ^ 2
  rw [integral_add' (j1.add j3) j4, integral_add' j1 j3, integral_const_mul, nm, integral_finsetSum _ fun i _ => i1 i, integral_finsetSum _ fun i _ => j2 i] at k
  --> k : ((∑ i, ∫ (a : Config 15), vT (a i) * ψ a ^ 2) + ∑ i, ∫ (a : Config 15), …) + … * 1 ≤ …
  simp only [fun i => integral_finsetSum (Finset.Iio i) fun j _ => i2 i j] at k
  --> k : (… + ∑ x, ∑ i < x, ∫ (a : Config 15), ww ‖a x - a i‖ * ψ a ^ 2) + … ≤ …
  have e : nuclearRepulsion nuclei = ∑ a ∈ Finset.range (5),  ∑ b ∈ Finset.range (a),  nZ a * nZ b / √(nD a b) := by rw [nuc_eq, nuclearRepulsion_nucleiOf]; /-> ⊢ ∑ a ∈ Finset.range 5, ∑ b ∈ Finset.range a, nZ a * nZ b / √(∑ k ∈ Finset.range 3, (nX a k - nX b k) ^ 2) = … -/ rfl
  rw [energy_eq w hψ.trial, eLow]; simp only [show ∀ i, (molecule 15 8 nuclei).mass i = 1 from fun _ => rfl, mul_one]
  --> ⊢ ∑ a ∈ Finset.range 5, ∑ b ∈ Finset.range a, nZ a * nZ b / √(nD a b) + 15 * ∑ A ∈ Finset.range 5, eA A - ons - 0.105 - cC ≤ ∑ x, (∫ (x_1 : Config 15), gradSqOf x ψ x_1) / 2 + ∫ (x : Fin 15 → Space), (molecule 15 8 nuclei).potential x * ψ x ^ 2
  rw [Finset.sum_add_distrib] at m; /-> m : … ≤ (∑ x, (∫ (x_1 : Config 15), gradSqOf x ψ x_1) / 2 + ∑ x, ∫ (x_1 : Config 15), vT (x_1 x) * ψ x_1 ^ 2) + … -/ linarith
end

end W
end
end

-- Module Hf
section
noncomputable section
namespace W
open QM Numerics Real Filter Topology
set_option maxHeartbeats 1000000
def rp (ρ σ : Space → ℝ) : ℝ := ∫ y, ∫ z, ρ y * σ z / ‖y - z‖
theorem rp_int {f g : Space → ℝ} (hf : Rapid f) (hg : Rapid g) :
    Integrable fun p : Space × Space => 1 / ‖p.1 - p.2‖ * (f p.1 * g p.2) := by fp
theorem rp_eq {f g : Space → ℝ} (hf : Rapid f) (hg : Rapid g) :
    rp f g = ∫ p : Space × Space, 1 / ‖p.1 - p.2‖ * (f p.1 * g p.2) := by
  refine Eq.trans ?_ (integral_prod _ (rp_int hf hg)).symm
  --> ⊢ rp f g = ∫ (x : Space) (y : Space), 1 / ‖(x, y).1 - (x, y).2‖ * (f (x, y).1 * g (x, y).2)
  unfold rp; ic x; ic y; /-> x y : Space  ⊢ f x * g y / ‖x - y‖ = 1 / ‖(x, y).1 - (x, y).2‖ * (f (x, y).1 * g (x, y).2) -/ ring
theorem rp_comm {f g : Space → ℝ} (hf : Rapid f) (hg : Rapid g) : rp f g = rp g f := by
  rw [rp_eq hf hg, rp_eq hg hf]
  refine Eq.trans ?_ (integral_prod_swap _)
  ic x; simp [norm_sub_rev, mul_comm]
theorem rp_lim {F : ℕ → Space → ℝ} {f} (h : Converges F f) (hF : ∀ n, Rapid (F n)) (hf : Rapid f) :
    Tendsto (fun n => selfRepulsion (F n)) atTop (𝓝 (selfRepulsion f)) := by
  change Tendsto (fun n => rp (F n) (F n) / 2) _ (𝓝 (rp f f / 2))
  --> ⊢ Tendsto (fun n => rp (F n) (F n) / 2) atTop (𝓝 (rp f f / 2))
  simp only [rp_eq hf hf, fun n => rp_eq (hF n) (hF n)]
  --> ⊢ Tendsto (fun n => (∫ (p : Space × Space), 1 / ‖p.1 - p.2‖ * (F n p.1 * F n p.2)) / 2) atTop (𝓝 ((∫ (p : Space × Space), 1 / ‖p.1 - p.2‖ * (f p.1 * f p.2)) / 2))
  refine (Converges.integral_mul (F := fun n (p : Space × Space) => F n p.1 * F n p.2) ⟨fun n => ?_, fun k => ?_, ?_⟩ (by fp)).div_const 2
  --> n : ℕ  ⊢ Measurable fun p => F n p.1 * F n p.2
  · exact ((h.measurable n).comp measurable_fst).mul ((h.measurable n).comp measurable_snd)
  --> k : ℕ  ⊢ ∃ C, ∀ (n : ℕ) (x : Space × Space), (1 + ‖x‖) ^ k * |F n x.1 * F n x.2| ≤ C
  · obtain ⟨C, hC⟩ := h.decay k
    --> C : ℝ;  hC : ∀ (n : ℕ) (x : Space), (1 + ‖x‖) ^ k * |F n x| ≤ C
    refine ⟨C * C, fun n x => ?_⟩
    --> n : ℕ;  x : Space × Space  ⊢ (1 + ‖x‖) ^ k * |F n x.1 * F n x.2| ≤ C * C
    have a : 1 + ‖x‖ ≤ (1 + ‖x.1‖) * (1 + ‖x.2‖) := by
      have := norm_nonneg x.1; have := norm_nonneg x.2
      --> this✝ : 0 ≤ ‖x.1‖;  this : 0 ≤ ‖x.2‖
      rw [Prod.norm_def, max_def]; /-> ⊢ (1 + if ‖x.1‖ ≤ ‖x.2‖ then ‖x.2‖ else ‖x.1‖) ≤ (1 + ‖x.1‖) * (1 + ‖x.2‖) -/ split_ifs <;> nlinarith
    calc _ ≤ ((1 + ‖x.1‖) * (1 + ‖x.2‖)) ^ k * |F n x.1 * F n x.2| := by gcongr
      _ = ((1 + ‖x.1‖) ^ k * |F n x.1|) * ((1 + ‖x.2‖) ^ k * |F n x.2|) := by rw [mul_pow, abs_mul]; /-> ⊢ (1 + ‖x.1‖) ^ k * (1 + ‖x.2‖) ^ k * (|F n x.1| * |F n x.2|) = … -/ ring
      _ ≤ _ := mul_le_mul (hC _ _) (hC _ _) (by positivity) (le_trans (by positivity) (hC 0 0))
  --> ⊢ ∀ᵐ (x : Space × Space), Tendsto (fun x_1 => F x_1 x.1 * F x_1 x.2) atTop (𝓝 (f x.1 * f x.2))
  · filter_upwards [(Measure.quasiMeasurePreserving_fst (μ := (volume : Measure Space)) (ν := (volume : Measure Space))).ae h.tendsto,
      (Measure.quasiMeasurePreserving_snd (μ := (volume : Measure Space)) (ν := (volume : Measure Space))).ae h.tendsto] with x a b using a.mul b
theorem cv_seq {F : ℕ → Space → ℝ} {f} {c : ℕ → ℝ} {d} (h : Converges F f) (hc : Tendsto c atTop (𝓝 d)) :
    Converges (fun n x => c n * F n x) fun x => d * f x := by
  refine ⟨fun n => (h.measurable n).const_mul _, fun k => ?_, h.tendsto.mono fun x a => hc.mul a⟩
  obtain ⟨C, hC⟩ := h.decay k
  obtain ⟨B, hB⟩ := hc.abs.bddAbove_range
  refine ⟨B * C, fun n x => ?_⟩
  have : |c n| ≤ B := hB ⟨n, rfl⟩
  rw [abs_mul, mul_left_comm]
  exact mul_le_mul this (hC _ _) (by positivity) ((abs_nonneg _).trans this)
theorem ap_seq {F : ℕ → Space → ℝ} {f} {c : ℕ → ℝ} {d} (h : Approximates F f) (hc : Tendsto c atTop (𝓝 d)) :
    Approximates (fun n x => c n * F n x) fun x => d * f x := by
  have a := h.test; have b := h.trial
  have e (c : ℝ) (f : Space → ℝ) (v) : pd v (fun x => c * f x) = fun x => c * pd v f x := by
    ext x; change fderiv ℝ (c • f) x v = _
    rw [fderiv_const_smul_field]; rfl
  refine ⟨by fp, by fp, cv_seq h.value hc, fun v => ?_⟩
  simp only [e]; exact cv_seq (h.slope v) hc
theorem ap_orb (α : ℕ → (Space → ℝ)) (n : ℕ) (h : Orbitals n α) : ∃ F : ℕ → ℕ → (Space → ℝ), (∀ i < n, Approximates (F i) (α i)) ∧
    ∀ᶠ k in atTop, ∀ i < n, ∀ j < n, ∫ y, F i k y * F j k y = if i = j then 1 else 0 := …  -- left out, as it's proved elsewhere
def vn (y : Space) : ℝ := (nuclei.map fun n => n.1 / ‖y - n.2‖).sum
@[fun_prop] theorem vn_w : Weight vn := by
  unfold vn; simp only [nuclei, List.map, List.sum_cons, List.sum_nil]; fp
theorem ge_eq (f) : gradientEnergy f = form₁ (fun _ => 0) f f := by
  simp [gradientEnergy, form₁, pd, unit, sq]
theorem one_lim {n} {F : ℕ → ℕ → (Space → ℝ)} {α : ℕ → (Space → ℝ)} (a : ∀ i < n, Approximates (F i) (α i)) :
    Tendsto (fun k => oneSpin fun i : Fin n => F i k) atTop (𝓝 (oneSpin fun i : Fin n => α i)) := by
  refine (tendsto_finsetSum _ fun i _ => ?_).sub (tendsto_finsetSum _ fun i _ => tendsto_finsetSum _ fun j _ => ?_)
  --> i : Fin n;  x✝ : i ∈ Finset.univ
  --> ⊢ Tendsto (fun k => gradientEnergy ((fun i => F (↑i) k) i)) atTop (𝓝 (gradientEnergy ((fun i => α ↑i) i)))
  · simp only [ge_eq]; /-> ⊢ Tendsto (fun k => form₁ (fun x => 0) (F (↑i) k) (F (↑i) k)) atTop (𝓝 (form₁ (fun x => 0) (α ↑i) (α ↑i))) -/ exact (a i i.2).tendsto_form₁ (a i i.2) (by fp)
  --> i : Fin n;  x✝¹ : i ∈ Finset.univ;  j : Fin n;  x✝ : j ∈ Finset.univ
  --> ⊢ Tendsto (fun k => selfRepulsion ((fun i => F (↑i) k) i * (fun i => F (↑i) k) j)) atTop (𝓝 (selfRepulsion ((fun i => α ↑i) i * (fun i => α ↑i) j)))
  · have := (a i i.2).test; have := (a j j.2).test; have := (a i i.2).trial; have := (a j j.2).trial
    --> this✝² : ∀ (n_1 : ℕ), Test (F (↑i) n_1);  this✝¹ : ∀ (n_1 : ℕ), Test (F (↑j) n_1)
    --> this✝ : Trial (α ↑i);  this : Trial (α ↑j)
    exact rp_lim ((a i i.2).value.mul (a j j.2).value) (by simp only [Pi.mul_def]; fp) (by simp only [Pi.mul_def]; /-> ⊢ Rapid fun i_1 => α (↑i) i_1 * α (↑j) i_1 -/ fp)
theorem el_sum {ι : Type} [Fintype ι] (f : ι → (Space → ℝ)) (h : ∀ i, Rapid (f i)) :
    electrostatic nuclei (fun x => ∑ i, f i x) = nuclearRepulsion nuclei + (∑ i, ∑ j, rp (f i) (f j)) / 2 - ∑ i, ∫ x, vn x * f i x := by
  change _ + rp _ _ / 2 - ∫ x, vn x * _ = _
  --> ⊢ nuclearRepulsion nuclei + (rp (fun x => ∑ i, f i x) fun x => ∑ i, f i x) / 2 - ∫ (x : Space), vn x * ∑ i, f i x = …
  congr 1
  --> ⊢ nuclearRepulsion nuclei + (rp (fun x => ∑ i, f i x) fun x => ∑ i, f i x) / 2 = nuclearRepulsion nuclei + (∑ i, ∑ j, rp (f i) (f j)) / 2
  · congr 2
    --> ⊢ (rp (fun x => ∑ i, f i x) fun x => ∑ i, f i x) = ∑ i, ∑ j, rp (f i) (f j)
    rw [rp_eq (by fp) (by fp)]
    --> ⊢ ∫ (p : Space × Space), 1 / ‖p.1 - p.2‖ * ((∑ i, f i p.1) * ∑ i, f i p.2) = ∑ i, ∑ j, rp (f i) (f j)
    simp only [Finset.sum_mul_sum]; simp only [Finset.mul_sum]
    --> ⊢ ∫ (p : Space × Space), ∑ x, ∑ i, 1 / ‖p.1 - p.2‖ * (f x p.1 * f i p.2) = ∑ i, ∑ j, rp (f i) (f j)
    rw [integral_finsetSum _ fun i _ => integrable_finsetSum _ fun j _ => rp_int (h i) (h j)]
    --> ⊢ ∑ i, ∫ (a : Space × Space), ∑ i_1, 1 / ‖a.1 - a.2‖ * (f i a.1 * f i_1 a.2) = ∑ i, ∑ j, rp (f i) (f j)
    congr 1; ext i
    --> i : ι  ⊢ ∫ (a : Space × Space), ∑ i_1, 1 / ‖a.1 - a.2‖ * (f i a.1 * f i_1 a.2) = ∑ j, rp (f i) (f j)
    rw [integral_finsetSum _ fun j _ => rp_int (h i) (h j)]
    --> ⊢ ∑ i_1, ∫ (a : Space × Space), 1 / ‖a.1 - a.2‖ * (f i a.1 * f i_1 a.2) = ∑ j, rp (f i) (f j)
    simp only [rp_eq (h _) (h _)]
  --> ⊢ ∫ (x : Space), vn x * ∑ i, f i x = ∑ i, ∫ (x : Space), vn x * f i x
  · simp only [Finset.mul_sum]; /-> ⊢ ∫ (x : Space), ∑ i, vn x * f i x = ∑ i, ∫ (x : Space), vn x * f i x -/ rw [integral_finsetSum _ (by fp)]
theorem hf_eq {α β} (a : Orbitals 8 α) (b : Orbitals 7 β) :
    hartreeFock nuclei (fun i : Fin 8 => α i) (fun i : Fin 7 => β i) = form (molecule 15 8 nuclei) (occupy 15 8 α β) (occupy 15 8 α β) := by
  rw [(elements_molecule 15 8 nuclei).single a b rfl]
  have r {f : (Space → ℝ)} (h : Trial f) : Rapid (f * f) := by change Rapid fun x => f x * f x; fp
  have e := el_sum (Sum.elim (fun i : Fin 8 => α i * α i) (fun i : Fin 7 => β i * β i)) (by
    --> ⊢ ∀ (i : Fin 8 ⊕ Fin 7), Rapid (Sum.elim (fun i => α ↑i * α ↑i) (fun i => β ↑i * β ↑i) i)
    rintro (i | i); /-> i : Fin 8  ⊢ Rapid (Sum.elim (fun i => α ↑i * α ↑i) (fun i => β ↑i * β ↑i) (Sum.inl i)) -/ exacts [r (a.trial i i.2), r (b.trial i i.2)])
  --> e : (electrostatic nuclei fun x => ∑ i, Sum.elim (fun i => α ↑i * α ↑i) (fun i => β ↑i * β ↑i) i x) = nuclearRepulsion nuclei + (∑ i, ∑ j, rp (Sum.elim (fun i => α ↑i * α ↑i) (fun i => β ↑i * β ↑i) i) (Sum.elim (fun i => α ↑i * α ↑i) (fun i => β ↑i * β ↑i) j)) / 2 - ∑ i, ∫ (x : Space), vn x * Sum.elim (fun i => α ↑i * α ↑i) (fun i => β ↑i * β ↑i) i x
  --> ⊢ (long)
  have k {f : (Space → ℝ)} (h : Trial f) : form₁ (fun y => -vn y) f f = gradientEnergy f - ∫ x, vn x * (f x * f x) := by
    rw [ge_eq, form₁_self (by fp) h, form₁_self (by fp) h]; /-> ⊢ (∫ (x : Space), gradSq f x) / 2 + ∫ (x : Space), -vn x * f x ^ 2 = ((∫ (x : Space), gradSq f x) / 2 + ∫ (x : Space), 0 * f x ^ 2) - ∫ (x : Space), vn x * (f x * f x) -/ simp [integral_neg, sq, sub_eq_add_neg]
  have ka := fun i : Fin 8 => k (a.trial i i.2)
  --> ka : ∀ (i : Fin 8), form₁ (fun y => -vn y) (α ↑i) (α ↑i) = gradientEnergy (α ↑i) - ∫ (x : Space), vn x * (α (↑i) x * α (↑i) x)
  --> ⊢ (long)
  have kb := fun i : Fin 7 => k (b.trial i i.2)
  --> kb : ∀ (i : Fin 7), form₁ (fun y => -vn y) (β ↑i) (β ↑i) = gradientEnergy (β ↑i) - ∫ (x : Space), vn x * (β (↑i) x * β (↑i) x)
  --> ⊢ (long)
  simp only [Fintype.sum_sum_type, Sum.elim_inl, Sum.elim_inr, Pi.mul_apply, rp, vn, Finset.sum_add_distrib] at e ka kb
  --> ka : ∀ (i : Fin 8), form₁ (fun y => -(List.map (fun n => n.1 / ‖y - n.2‖) nuclei).sum) (α ↑i) (α ↑i) = gradientEnergy (α ↑i) - ∫ (x : Space), (List.map (fun n => n.1 / ‖x - n.2‖) nuclei).sum * (α (↑i) x * α (↑i) x)
  --> kb : ∀ (i : Fin 7), form₁ (fun y => -(List.map (fun n => n.1 / ‖y - n.2‖) nuclei).sum) (β ↑i) (β ↑i) = gradientEnergy (β ↑i) - ∫ (x : Space), (List.map (fun n => n.1 / ‖x - n.2‖) nuclei).sum * (β (↑i) x * β (↑i) x)
  --> ⊢ (long)
  have x (f g : (Space → ℝ)) : selfRepulsion (f * g) = (∫ y, ∫ z, f y * g y * (g z * f z) / ‖y - z‖) / 2 := by
    simp only [selfRepulsion, Pi.mul_apply, mul_comm (g _)]
  simp only [hartreeFock, sq, e, Finset.sum_range, ka, kb, oneSpin, x, Pi.mul_apply, Finset.sum_sub_distrib, ← Finset.sum_div]
  ring
theorem orb_ext {n} {α : Fin n → (Space → ℝ)} (h : AreOrbitals α) : ∃ a, Orbitals n a ∧ α = fun i : Fin n => a i := by
  refine ⟨fun i => if h : i < n then α ⟨i, h⟩ else 0, ⟨fun i hi => ?_, fun i hi j hj => ?_⟩, by simp⟩
  · simp only [hi, dite_true]; exact (Test.mk (h.1 _).1 (h.1 _).2).trial
  · simp [hi, hj, h.2]
def HS := {E | ∃ (α : Fin 8 → Space → ℝ) (β : Fin 7 → Space → ℝ), AreOrbitals α ∧ AreOrbitals β ∧ E = hartreeFock nuclei α β}
theorem hs_low : ∀ E ∈ HS, (molecule 15 8 nuclei).groundEnergy ≤ E := by
  rintro _ ⟨α0, β0, a0, b0, rfl⟩
  --> α0 : Fin 8 → Space → ℝ;  β0 : Fin 7 → Space → ℝ;  a0 : AreOrbitals α0;  b0 : AreOrbitals β0
  --> ⊢ (molecule 15 8 nuclei).groundEnergy ≤ hartreeFock nuclei α0 β0
  obtain ⟨α, a, rfl⟩ := orb_ext a0
  --> α : ℕ → Orbital;  a : Orbitals 8 α;  a0 : AreOrbitals fun i => α ↑i
  --> ⊢ (molecule 15 8 nuclei).groundEnergy ≤ hartreeFock nuclei (fun i => α ↑i) β0
  obtain ⟨β, b, rfl⟩ := orb_ext b0
  --> β : ℕ → Orbital;  b : Orbitals 7 β;  b0 : AreOrbitals fun i => β ↑i
  --> ⊢ (molecule 15 8 nuclei).groundEnergy ≤ hartreeFock nuclei (fun i => α ↑i) fun i => β ↑i
  obtain ⟨t, p, n⟩ := occupy_spec (N := 15) a b rfl
  --> t : Trial (occupy 15 8 α β);  p : Pauli 8 (occupy 15 8 α β)
  --> n : ∫ (x : Config 15), occupy 15 8 α β x ^ 2 = 1
  rw [hf_eq a b, form_self]
  --> ⊢ (molecule 15 8 nuclei).groundEnergy ≤ (molecule 15 8 nuclei).energy (occupy 15 8 α β)
  exact (regular_molecule _ _ _).groundEnergy_le ((smoothable_pauli 8).admits t p) (by rw [n]; simp) (by rw [n]; /-> ⊢ (molecule 15 8 nuclei).energy (occupy 15 8 α β) ≤ (molecule 15 8 nuclei).energy (occupy 15 8 α β) * 1 -/ simp)
theorem hf_main {α β} (a : Orbitals 8 α) (b : Orbitals 7 β) {E}
    (h : form (molecule 15 8 nuclei) (occupy 15 8 α β) (occupy 15 8 α β) < E) :
    0 ≤ quantity ∧ quantity < E - (molecule 15 8 nuclei).groundEnergy := by
  rw [← hf_eq a b] at h
  --> h : (hartreeFock nuclei (fun i => α ↑i) fun i => β ↑i) < E
  obtain ⟨F, f, fo⟩ := ap_orb _ _ a
  --> F : ℕ → ℕ → Space → ℝ;  f : ∀ i < 8, Approximates (F i) (α i)
  --> fo : ∀ᶠ (k : ℕ) in atTop, ∀ i < 8, ∀ j < 8, ∫ (y : Space), F i k y * F j k y = if i = j then 1 else 0
  obtain ⟨G, g, go⟩ := ap_orb _ _ b
  --> G : ℕ → ℕ → Space → ℝ;  g : ∀ i < 7, Approximates (G i) (β i)
  --> go : ∀ᶠ (k : ℕ) in atTop, ∀ i < 7, ∀ j < 7, ∫ (y : Space), G i k y * G j k y = if i = j then 1 else 0
  have r (u : Fin 8 → (Space → ℝ)) (v : Fin 7 → (Space → ℝ)) (_ : ∀ i, Trial (u i)) (_ : ∀ i, Trial (v i)) :
    Rapid fun x => ∑ i, u i x ^ 2 + ∑ i, v i x ^ 2 := by fp
  have c : Converges (fun k x => ∑ i : Fin 8, F i k x ^ 2 + ∑ i : Fin 7, G i k x ^ 2) fun x => ∑ i : Fin 8, α i x ^ 2 + ∑ i : Fin 7, β i x ^ 2 :=
    (Converges.sum _ fun (i : Fin 8) _ => (f i i.2).value.sq).add (Converges.sum _ fun (i : Fin 7) _ => (g i i.2).value.sq)
  have t : Tendsto (fun k => hartreeFock nuclei (fun i : Fin 8 => F i k) (fun i : Fin 7 => G i k)) atTop (𝓝 (hartreeFock nuclei (fun i : Fin 8 => α i) (fun i : Fin 7 => β i))) :=
    ((one_lim f).add (one_lim g)).add (((rp_lim c (fun k => r _ _ (fun i => ((f i i.2).test k).trial) fun i => ((g i i.2).test k).trial)
      (r _ _ (fun i => a.trial i i.2) fun i => b.trial i i.2)).const_add _).sub (c.integral_mul vn_w))
  obtain ⟨k, x, y, z⟩ := (fo.and (go.and (t.eventually (gt_mem_nhds h)))).exists
  --> k : ℕ;  x : ∀ i < 8, ∀ j < 8, ∫ (y : Space), F i k y * F j k y = if i = j then 1 else 0
  --> y : ∀ i < 7, ∀ j < 7, ∫ (y : Space), G i k y * G j k y = if i = j then 1 else 0
  --> z : (hartreeFock nuclei (fun i => F (↑i) k) fun i => G (↑i) k) < E
  have m : hartreeFock nuclei (fun i : Fin 8 => F i k) (fun i : Fin 7 => G i k) ∈ HS :=
    ⟨_, _, ⟨fun i => ⟨((f i i.2).test k).1, ((f i i.2).test k).2⟩, fun i j => by simp [x i i.2 j j.2, Fin.ext_iff]⟩,
      ⟨fun i => ⟨((g i i.2).test k).1, ((g i i.2).test k).2⟩, fun i j => by simp [y i i.2 j j.2, Fin.ext_iff]⟩, rfl⟩
  have l := le_csInf ⟨_, m⟩ hs_low
  --> l : (molecule 15 8 nuclei).groundEnergy ≤ sInf HS
  have u := csInf_le ⟨_, hs_low⟩ m
  --> u : sInf HS ≤ hartreeFock nuclei (fun i => F (↑i) k) fun i => G (↑i) k
  have q : quantity = sInf HS - (molecule 15 8 nuclei).groundEnergy := rfl
  constructor <;> linarith

end W
end
end

-- Module Hn
def Hn.Facts : Prop :=
  (∀ «s» : ℕ, «s» < (2 : ℕ) → (∀ «i» : ℕ, «i» < (8 : ℕ) → ((0 : ℝ) < (Numerics.«hW» «s» «i» «i»)))) ∧
  True
section
noncomputable section
namespace W
open QM Numerics Real Filter Topology
set_option maxHeartbeats 1000000
theorem hxa_pos (p) : 0 < hxa p := lt_max_of_lt_right (by norm_num)
def hb (i : ℕ) : Space → ℝ := gto (hxa i) (.toLp 2 fun k : Fin 3 => hX i k) fun _ => 0
@[fun_prop] theorem hb_t (i) : Trial (hb i) := by have := hxa_pos i; unfold hb; /-> this : 0 < hxa i  ⊢ Trial (gto (hxa i) (WithLp.toLp 2 fun k => hX i ↑k) fun x => 0) -/ fp
theorem hn_main (h : Hn.Facts) {E} (e : eHF < E) : 0 ≤ quantity ∧ quantity < E - (molecule 15 8 nuclei).groundEnergy := by
  have P (i j) := add_pos (hxa_pos i) (hxa_pos j)
  --> P : ∀ (i j : ℕ), 0 < hxa i + hxa j
  have o (s) (hs : s < 2) (n) (hn : n ≤ 8) : Orbitals n (combine 80 hb (hU s)) :=
    orbitals_of_gramSchmidt (fun p _ => hb_t p) hS (hC s) (hW s) (fun p _ q _ => by rw [hS, Finset.prod_range]; /-> s : ℕ;  hs : s < 2;  n : ℕ;  hn : n ≤ 8;  p : ℕ;  x✝¹ : p < 80;  q : ℕ;  x✝ : q < 80  ⊢ ∫ (y : Space), hb p y * hb q y = ∏ i, hO p q ↑i -/ exact gto_overlap (P p q))
      (fun j _ i _ => by rw [hW]; try simp only [Finset.sum_attach _ fun k => hW s k j * hW s k i / hW s k k]) (fun i p => by rw [hU]) fun i hi => h.1 s hs i (by omega)
  have E1 (i j m n) : hE i j m n = rp (hb i * hb j) (hb m * hb n) := by
    refine Eq.trans ?_ (gto_repulsion (P i j) (P m n)).symm
    simp [hermiteSum, hermiteCoulomb_zero, hE, hK, S3, P3, hM, productCentre]; ring
  have r (i j) : Rapid (hb i * hb j) := by simp only [Pi.mul_def]; /-> ⊢ Rapid fun i_1 => hb i i_1 * hb j i_1 -/ fp
  have E2 {i j m n} (a : i < 80) (b : j < 80) (c : m < 80) (d : n < 80) : hT (fi 1620 (fi 40 i j) (fi 40 m n)) = rp (hb i * hb j) (hb m * hb n) := by
    rw [hT, fold 1620 hE2 (by intros; simp only [hE2, E1]; exact rp_comm (r _ _) (r _ _)) (fi_lt 40 a b) (fi_lt 40 c d), hE2,
      fold 40 (hE _ _) (by intros; simp only [E1, mul_comm]) c d, fold 40 (fun i j => hE i j m n) (by intros; simp only [E1, mul_comm]) a b, E1]
  have H (i j) : form₁ (fun y => -vn y) (hb i) (hb j) = hH i j := by
    rw [form₁_eq (by fp) (hb_t i) (hb_t j), hH, sub_eq_add_neg]; congr 1
    --> ⊢ ∑ k, (∫ (x : Space), pd (unit k) (hb i) x * pd (unit k) (hb j) x) / 2 = ∑ k ∈ Finset.range 3, (∏ m ∈ Finset.range 3, if m = k then qm_slopes (hxa i) (hX i m) 0 (hxa j) (hX j m) 0 else hO i j m) / 2
    · rw [Finset.sum_range]; congr 1; ext k
      --> k : Fin 3  ⊢ … = (∏ m ∈ Finset.range 3, if m = ↑k then … else hO i j m) / 2
      rw [hb, hb, gto_slopes (P i j), Finset.prod_range]; /-> ⊢ (∏ j_1, if j_1 = k then qm_slopes (hxa i) ((WithLp.toLp 2 fun k => hX i ↑k).ofLp j_1) 0 (hxa j) ((WithLp.toLp 2 fun k => hX j ↑k).ofLp j_1) 0 else qm_overlap (hxa i) ((WithLp.toLp 2 fun k => hX i ↑k).ofLp j_1) 0 (hxa j) ((WithLp.toLp 2 fun k => hX j ↑k).ofLp j_1) 0) / 2 = (∏ i_1, if ↑i_1 = ↑k then qm_slopes (hxa i) (hX i ↑i_1) 0 (hxa j) (hX j ↑i_1) 0 else hO i j ↑i_1) / 2 -/ simp only [Fin.ext_iff, hO]
    --> ⊢ ∫ (x : Space), -vn x * (hb i x * hb j x) = -∑ A ∈ Finset.range 5, nZ A * (2 * π / (hxa i + hxa j) * hK i j * boys 0 ((hxa i + hxa j) * ∑ k ∈ Finset.range 3, (hM i j k - nX A k) ^ 2))
    · simp only [neg_mul, integral_neg, vn, nuc_eq, sum_nucleiOf, Finset.sum_mul, div_eq_mul_one_div (nZ _), mul_assoc (nZ _)]
      --> ⊢ -∫ (a : Space), ∑ x ∈ Finset.range 5, nZ x * (1 / ‖a - !₂[nX x 0, nX x 1, nX x 2]‖ * (hb i a * hb j a)) = …
      rw [integral_finsetSum _ (by fp)]; congr 1; sc A hA
      --> A : ℕ;  hh✝ : A ∈ Finset.range 5;  hA : A < 5
      --> ⊢ ∫ (a : Space), nZ A * (1 / ‖a - !₂[nX A 0, nX A 1, nX A 2]‖ * (hb i a * hb j a)) = …
      rw [integral_const_mul, hb, hb, gto_coulomb (P i j)]; congr 1
      --> ⊢ (2 * π / (hxa i + hxa j) * hermiteSum (hxa i) (WithLp.toLp 2 fun k => hX i ↑k) (fun x => 0) (hxa j) (WithLp.toLp 2 fun k => hX j ↑k) (fun x => 0) fun t => hermiteCoulomb 0 (hxa i + hxa j) t (productCentre (hxa i) (WithLp.toLp 2 fun k => hX i ↑k) (hxa j) (WithLp.toLp 2 fun k => hX j ↑k) - !₂[nX A 0, nX A 1, nX A 2])) = 2 * π / (hxa i + hxa j) * hK i j * …
      simp [hermiteSum, hermiteCoulomb_zero, hK, S3, P3, hM, productCentre]; ring
  have a := o 0 (by simp) 8 le_rfl; have b := o 1 (by simp) 7 (by simp)
  --> a : Orbitals 8 (combine 80 hb (hU 0));  b : Orbitals 7 (combine 80 hb (hU 1))
  refine hf_main a b (lt_of_eq_of_lt ?_ e)
  --> ⊢ form (molecule 15 8 nuclei) (occupy 15 8 (combine 80 hb (hU 0)) (combine 80 hb (hU 1))) (occupy 15 8 (combine 80 hb (hU 0)) (combine 80 hb (hU 1))) = eHF
  rw [(elements_molecule 15 8 nuclei).density (P := hD 0) (Q := hD 1) (fun p _ => hb_t p) a b rfl (fun _ _ => rfl) (fun _ _ => rfl), eHF]
  refine congrArg₂ (· + ·) (congrArg₂ (· + ·) ?_ ?_) (congrArg (· / 2) ?_)
  --> ⊢ nuclearRepulsion nuclei = ∑ a ∈ Finset.range 5, ∑ b ∈ Finset.range a, nZ a * nZ b / √(nD a b)
  · rw [nuc_eq, nuclearRepulsion_nucleiOf]; rfl
  --> ⊢ ∑ p ∈ Finset.range 80, ∑ q ∈ Finset.range 80, (hD 0 p q + hD 1 p q) * form₁ (fun y => -(List.map (fun n => n.1 / ‖y - n.2‖) nuclei).sum) (hb p) (hb q) = ∑ p ∈ Finset.range 80, ∑ q ∈ Finset.range 80, (hD 0 p q + hD 1 p q) * hH p q
  · sc p hp; sc q hq; rw [← H]; /-> p : ℕ;  hh✝¹ : p ∈ Finset.range 80;  hp : p < 80;  q : ℕ;  hh✝ : q ∈ Finset.range 80;  hq : q < 80  ⊢ … = (hD 0 p q + hD 1 p q) * form₁ (fun y => -vn y) (hb p) (hb q) -/ rfl
  · sc p hp; sc q hq; sc t ht; sc s hs; rw [E2 hp hq ht hs]; rfl

end W
end
end

-- Module Main
def Main.Facts : Prop :=
  (Numerics.«eHF» < (Numerics.«eLow» + (2.7668 : ℝ))) ∧
  True
theorem Facts.Pw (h : _root_.Facts) : Pw.Facts := …  -- left out, as it's much like another proof
theorem Facts.Ob (h : _root_.Facts) : Ob.Facts :=
  ⟨h.2.2.2.2.2.2.2.2.1, h.2.2.2.2.2.2.2.2.2.1, h.2.2.2.2.2.2.2.2.2.2.1, trivial⟩
theorem Facts.Er (h : _root_.Facts) : Er.Facts :=
  ⟨h.2.2.2.2.2.2.2.2.2.2.2.1, trivial⟩
theorem Facts.Ce (h : _root_.Facts) : Ce.Facts := …  -- left out, as it's much like another proof
theorem Facts.Hn (h : _root_.Facts) : Hn.Facts :=
  ⟨h.2.2.2.2.2.2.2.2.2.2.2.2.2.2.2.2.1, trivial⟩
theorem Facts.Main (h : _root_.Facts) : Main.Facts :=
  ⟨h.2.2.2.2.2.2.2.2.2.2.2.2.2.2.2.2.2.1, trivial⟩
section
theorem main : Facts → Claim (0) ∧ ¬Claim (2.7668) := by
  intro h
  --> h : Facts
  have a := W.hn_main h.Hn h.Main.1
  --> a : 0 ≤ quantity ∧ quantity < Numerics.eLow + 2.7668 - (molecule 15 8 nuclei).groundEnergy
  have b := W.lower h.Pw h.Ob h.Er h.Ce
  --> b : Numerics.eLow ≤ (molecule 15 8 nuclei).groundEnergy
  refine ⟨a.1, fun c => ?_⟩
  --> c : Claim 2.7668  ⊢ False
  unfold Claim at c
  --> c : 2.7668 ≤ quantity
  linarith [a.2]
end
```
